# Li₃BN⁺ with bosons: bounds proved in Lean

## Problem

I want rigorous lower and upper bounds on the lowest energy, in hartree, that the following system would have if its 20 electrons were spinless bosons of the same mass and charge: the cluster Li₃BN⁺. The lowest energy is the infimum of the spectrum, whether or not the particles stay together. The nuclei are fixed. The Hamiltonian is the nonrelativistic Coulomb one for point charges, with no other interaction. Energies include the repulsion of the fixed nuclei. The Lean file below gives their positions in bohr, and the masses in electron masses.

## Result

The exact value is between -192.8667 and -154.8138. The bounds differ by 20% of the size of the lower one.

## The claim in Lean 4

```lean
import Mathlib

open MeasureTheory

abbrev Space := EuclideanSpace ℝ (Fin 3)

/-- `N` quantum particles: their masses, their potential energy, and a condition on their wave function. -/
structure Particles (N : ℕ) where
  mass : Fin N → ℝ
  potential : (Fin N → Space) → ℝ
  Allowed : ((Fin N → Space) → ℝ) → Prop

def Particles.IsState {N : ℕ} (S : Particles N) (ψ : (Fin N → Space) → ℝ) : Prop :=
  ContDiff ℝ (⊤ : ℕ∞) ψ ∧ HasCompactSupport ψ ∧ S.Allowed ψ ∧ ∫ x, ψ x ^ 2 = 1

noncomputable def kinetic {N : ℕ} (mass : Fin N → ℝ) (ψ : (Fin N → Space) → ℝ)
    (x : Fin N → Space) : ℝ :=
  ∑ i, ∑ k, fderiv ℝ ψ x (Pi.single i (EuclideanSpace.single k 1)) ^ 2 / (2 * mass i)

noncomputable def Particles.energy {N : ℕ} (S : Particles N) (ψ : (Fin N → Space) → ℝ) : ℝ :=
  ∫ x, (kinetic S.mass ψ x + S.potential x * ψ x ^ 2)

noncomputable def Particles.groundEnergy {N : ℕ} (S : Particles N) : ℝ :=
  sInf (S.energy '' {ψ | S.IsState ψ})

/-- The Pauli principle for electrons, of which the first `up` have spin up and the rest spin down. -/
def Pauli {N : ℕ} (up : ℕ) (ψ : (Fin N → Space) → ℝ) : Prop :=
  ∀ i j : Fin N, i ≠ j → (i.val < up ↔ j.val < up) → ∀ x, ψ (x ∘ Equiv.swap i j) = -ψ x

/-- The Coulomb energy of electrons at `x`, among nuclei given as (charge, position). -/
noncomputable def coulomb {N : ℕ} (nuclei : List (ℝ × Space)) (x : Fin N → Space) : ℝ :=
  ∑ i, ((∑ j ∈ Finset.Iio i, 1 / ‖x i - x j‖) - (nuclei.map fun n => n.1 / ‖x i - n.2‖).sum)

/-- The Coulomb repulsion of the nuclei, with each pair counted once. -/
noncomputable def nuclearRepulsion : List (ℝ × Space) → ℝ
  | [] => 0
  | n :: rest => (rest.map fun m => n.1 * m.1 / ‖n.2 - m.2‖).sum + nuclearRepulsion rest

/-- `N` electrons, `up` of them with spin up, among fixed nuclei. -/
noncomputable def molecule (N up : ℕ) (nuclei : List (ℝ × Space)) : Particles N where
  mass _ := 1
  potential x := coulomb nuclei x + nuclearRepulsion nuclei
  Allowed := Pauli up

/-- The same particles, with a further condition on their wave function. -/
def Particles.restrict {N : ℕ} (S : Particles N) (P : ((Fin N → Space) → ℝ) → Prop) : Particles N :=
  { S with Allowed := fun ψ => S.Allowed ψ ∧ P ψ }

/-- The same particles, with `V` added to their potential energy. -/
def Particles.perturb {N : ℕ} (S : Particles N) (V : (Fin N → Space) → ℝ) : Particles N :=
  { S with potential := fun x => S.potential x + V x }

/-- The energy levels, by the min-max principle. They are counted from 0, with multiplicity. -/
noncomputable def Particles.level {N : ℕ} (S : Particles N) (k : ℕ) : ℝ :=
  sInf {E | ∃ ψ : Fin (k + 1) → (Fin N → Space) → ℝ, ∀ c : Fin (k + 1) → ℝ, ∑ a, c a ^ 2 = 1 →
    S.IsState (∑ a, c a • ψ a) ∧ S.energy (∑ a, c a • ψ a) ≤ E}

noncomputable def mean {N : ℕ} (f ψ : (Fin N → Space) → ℝ) : ℝ :=
  ∫ x, f x * ψ x ^ 2

/-- The value of `A` in the ground state, or its least value if there are several: the lower limit of
`A ψ` as the energy of `ψ` tends to the lowest. -/
noncomputable def Particles.groundValue {N : ℕ} (S : Particles N) (A : ((Fin N → Space) → ℝ) → ℝ) : ℝ :=
  sSup {a | ∃ ε > 0, ∀ ψ, S.IsState ψ → S.energy ψ ≤ S.groundEnergy + ε → a ≤ A ψ}

/-- Moving point charges, among any fixed nuclei. Particles with the same label are identical and have
the same spin projection. They are bosons if that label is in `bosons`, and otherwise fermions. -/
noncomputable def moving (N : ℕ) (mass charge : Fin N → ℝ) (label : Fin N → ℕ) (bosons : List ℕ)
    (fixed : List (ℝ × Space)) : Particles N where
  mass := mass
  potential x := (∑ i, ((∑ j ∈ Finset.Iio i, charge i * charge j / ‖x i - x j‖) +
    (fixed.map fun n => charge i * n.1 / ‖x i - n.2‖).sum)) + nuclearRepulsion fixed
  Allowed ψ := ∀ i j, i ≠ j → label i = label j →
    ∀ x, ψ (x ∘ Equiv.swap i j) = if label i ∈ bosons then ψ x else -ψ x

noncomputable def nuclei : List (ℝ × Space) :=
  [(7, !₂[-1.125, 0.001, 0]), (5, !₂[1.317, -0.019, 0]), (3, !₂[-2.577, -3.118, 0]),
   (3, !₂[-2.379, 3.213, 0]), (3, !₂[5.388, -0.065, 0])]

noncomputable def particles : Particles 20 :=
  moving 20
    (mass := ![1, 1, 1, 1, 1, 1, 1, 1, 1, 1, 1, 1, 1, 1, 1, 1, 1, 1, 1, 1])
    (charge := ![-1, -1, -1, -1, -1, -1, -1, -1, -1, -1, -1, -1, -1, -1, -1, -1, -1, -1, -1, -1])
    (label := ![0, 0, 0, 0, 0, 0, 0, 0, 0, 0, 0, 0, 0, 0, 0, 0, 0, 0, 0, 0])
    (bosons := [0]) (fixed := nuclei)

noncomputable def quantity : ℝ :=
  particles.groundEnergy

def Claim (bound : ℝ) : Prop :=
  bound ≤ quantity
```

## Numerical facts

These assertions were checked in ball arithmetic. The proof assumes them, as the proposition `Facts` about exact real numbers, with their definitions in the namespace `Numerics`. A body of `...` stands for an array in the certificate.

```python
bits = 64
def qq(A:Nat,l:Nat)->Real: ...
def ww(A:Nat,l:Nat)->Real: ...
def rr(A:Nat,k:Nat)->Real: ...
def ss(A:Nat,k:Nat)->Real: ...
def gg(A:Nat,k:Nat)->Real: ...
def cc(A:Nat,k:Nat,B:Nat)->Real: ...
def ee()->Real: ...
def aa(i:Nat,k:Nat)->Real: ...
def c0(i:Nat,k:Nat)->Real: ...
def site(i:Nat)->Nat: ...
def ZZ(A:Nat)->Real:
    return 7 if A==0 else 5 if A==1 else 3
def px(A:Nat)->Real:
    return -1.125 if A==0 else 1.317 if A==1 else -2.577 if A==2 else -2.379 if A==3 else 5.388
def py(A:Nat)->Real:
    return 0.001 if A==0 else -0.019 if A==1 else -3.118 if A==2 else 3.213 if A==3 else -0.065
@table(5,5)
def dd(A:Nat,B:Nat)->Real:
    return 0 if A==B else sqrt((px(A)-px(B))**2+(py(A)-py(B))**2)
cp=2/sqrt(pi)
def KK(s:Real,r:Real)->Real:
    return cp*(boys(0,r**2/s)/sqrt(s))
def ph(B:Nat,s:Real,r:Real)->Real:
    return sum(qq(B,l)*KK(s+ww(B,l),r) for l in range(3))
def RR(A:Nat)->Real:
    return rr(A,5000)
def grid(A:Nat,k:Nat,B:Nat,j:Nat)->Real:
    lo=max(dd(A,B)-rr(A,20*k+20),rr(A,20*k)-RR(A)+RR(B))
    return lo+(dd(A,B)+rr(A,20*k+20)-lo)*j/600
def mm(A:Nat,k:Nat)->Real:
    return (gg(A,k+1)-gg(A,k))/(rr(A,k+1)-rr(A,k))
def res(A:Nat,k:Nat,r:Real)->Real:
    return (sum(cc(A,k,B) for B in range(5))-KK(ss(A,k)+ss(A,k),0)/2-ee()+3/2*mm(A,k)-max(gg(A,k)**2,gg(A,k+1)**2)/2)*r+(gg(A,k)-mm(A,k)*rr(A,k)-ZZ(A))
assert all(0<qq(A,l) and 0<ww(A,l) for A in range(5) for l in range(3))
assert all(rr(A,0)==0 and 0<RR(A) and 150<rr(A,5600)-RR(A) for A in range(5))
assert all(A==B or RR(A)+RR(B)<dd(A,B) for A in range(5) for B in range(5))
assert all(k<5000 or gg(A,k)==0 for A in range(5) for k in range(5601))
assert all(0<ss(A,k) and 0<=rr(A,k) and rr(A,k)<rr(A,k+1) and 0<=res(A,k,rr(A,k)) and 0<=res(A,k,rr(A,k+1)) and cc(A,k,A)<=ph(A,ss(A,k),rr(A,k+1)) and (5000<=k or rr(A,k+1)<=RR(A)) for A in range(5) for k in range(5600))
assert KK(ss(0,5599)+ss(0,5599),0)/2+ee()+sum(ZZ(B)/150 for B in range(5))<=0
assert all(A==B or all(0<grid(A,k,B,j) and cc(A,20*k,B)<=ph(B,ss(A,20*k),grid(A,k,B,j+1))-ZZ(B)/grid(A,k,B,j) for j in range(600)) for A in range(5) for k in range(280) for B in range(5))
nr=sum(ZZ(B)*ZZ(A)/dd(B,A) for A in range(5) for B in range(A))
DD=sum(qq(A,l)*qq(B,m)*KK(ww(A,l)+ww(B,m),dd(A,B)) for A in range(5) for l in range(3) for B in range(5) for m in range(3))
assert -192.8667<=20*ee()-DD/2+nr
def G0(s:Real)->Real:
    return 1/sqrt(pi*s)**3
@table(20)
def nm(i:Nat)->Real:
    return sum(c0(i,k)*c0(i,l)*G0(aa(i,k)+aa(i,l)) for k in range(8) for l in range(8))
def WW(i:Nat,k:Nat,l:Nat)->Real:
    return c0(i,k)*c0(i,l)*G0(aa(i,k)+aa(i,l))/nm(i)
def mu(i:Nat,k:Nat,l:Nat)->Real:
    return aa(i,k)*aa(i,l)/(aa(i,k)+aa(i,l))
def TT(i:Nat)->Real:
    return sum(WW(i,k,l)*(3/(aa(i,k)+aa(i,l))) for k in range(8) for l in range(8))
def VV(i:Nat,B:Nat)->Real:
    return sum(WW(i,k,l)*KK(mu(i,k,l),dd(site(i),B)) for k in range(8) for l in range(8))
def JJ(i:Nat,j:Nat)->Real:
    return sum(WW(i,k,l)*WW(j,m,n)*KK(mu(i,k,l)+mu(j,m,n),dd(site(i),site(j))) for k in range(8) for l in range(8) for m in range(8) for n in range(8))
assert all(0<nm(i) and 0<aa(i,k) and 0<c0(i,k) for i in range(20) for k in range(8))
assert sum(TT(i) for i in range(20))+(sum(sum(JJ(i,j) for j in range(i))-sum(ZZ(B)*VV(i,B) for B in range(5)) for i in range(20))+nr)<-154.8138
assert all(A==B or (cc(A,k,B)==cc(A,20*(k//20),B) and ss(A,k)==ss(A,20*(k//20)) and rr(A,20*(k//20))<=rr(A,k) and rr(A,k+1)<=rr(A,20*(k//20)+20)) for A in range(5) for k in range(5600) for B in range(5))
```

The certificate's arrays, by value or by size: qq: 5 × 3; ww: 5 × 3; rr: 5 × 5601; ss: 5 × 5600; cc: 5 × 5600 × 5; gg: 5 × 5601; ee = -2.8845598082989454; aa: 20 × 8; c0: 20 × 8; site = [0, 0, 0, 0, 0, 0, 0, 0, 1, 1, 1, 1, 1, 2, 2, 3, 3, 4, 4, 4].

## Proof

Comments that start with `-->` or `/->` are Lean's own output: what is new in the first goal and its hypotheses before the next tactic, apart from very long entries. In them, … is a subterm that hasn't changed since that goal or hypothesis was last shown.

```lean
open Numerics Real Set
noncomputable section
section
variable {α : Type*} [MeasurableSpace α] {μ : Measure α} {f g : α → ℝ} {a b : ℝ}
structure HI (μ : Measure α) (f : α → ℝ) (a : ℝ) : Prop where
  i : Integrable f μ
  e : ∫ x, f x ∂μ = a
lemma HI.add (h : HI μ f a) (k : HI μ g b) : HI μ (fun x => f x+g x) (a+b) := ⟨h.i.add k.i, by rw [integral_add h.i k.i,h.e,k.e]⟩
lemma HI.sub (h : HI μ f a) (k : HI μ g b) : HI μ (fun x => f x-g x) (a-b) := ⟨h.i.sub k.i, by rw [integral_sub h.i k.i,h.e,k.e]⟩
lemma HI.mul (h : HI μ f a) (c : ℝ) : HI μ (fun x => c*f x) (c*a) := ⟨h.i.const_mul c, by rw [integral_const_mul,h.e]⟩
lemma HI.sum {ι : Type*} (s : Finset ι) {f : ι → α → ℝ} {a : ι → ℝ} (h : ∀ i ∈ s, HI μ (f i) (a i)) : HI μ (fun x => ∑ i ∈ s, f i x) (∑ i ∈ s, a i) := …  -- left out, as it's much like another proof
lemma HI.c (h : HI μ f a) (k : ∀ x, f x=g x) (l : a=b) : HI μ g b := by rwa [← funext k,← l]
lemma HI.pos (h : HI μ f a) (k : ∀ x, 0 ≤ f x) : 0 ≤ a := h.e ▸ integral_nonneg k
lemma HI.of (h : ∫ x, f x ∂μ = a) (k : 0<a) : HI μ f a := ⟨.of_integral_ne_zero (by linarith),h⟩
lemma HI.prod {β : Type*} [MeasurableSpace β] {ν : Measure β} [SFinite μ] [SFinite ν] (h : HI μ f a) (F : α × β → ℝ) (m : Measurable F) (p : ∀ x, 0 ≤ F x) (k : ∀ᵐ x ∂μ, HI ν (fun y => F (x,y)) (f x)) : HI (μ.prod ν) F a := …  -- left out, as it's much like another proof
end
def G (s : ℝ) (x : Space) := G0 s*exp (-s⁻¹*‖x‖^2)
lemma Gn (s x) : 0 ≤ G s x := by unfold G G0; /-> ⊢ 0 ≤ 1 / √(π * s) ^ 3 * rexp (-s⁻¹ * ‖x‖ ^ 2) -/ positivity
lemma Gp {s} (h : 0<s) (x) : 0<G s x := by unfold G G0; /-> ⊢ 0 < 1 / √(π * s) ^ 3 * rexp (-s⁻¹ * ‖x‖ ^ 2) -/ positivity
lemma Gi {s} (h : 0<s) (A : Space) : HI volume (fun x => G s (x-A)) 1 := by
  refine .of ?_ one_pos
  --> ⊢ ∫ (x : Space), G s (x - A) = 1
  rw [integral_sub_right_eq_self (G s)]
  --> ⊢ ∫ (x : Space), G s x ∂volume = 1
  unfold G G0
  --> ⊢ ∫ (x : Space), 1 / √(π * s) ^ 3 * rexp (-s⁻¹ * ‖x‖ ^ 2) ∂volume = 1
  rw [integral_const_mul,GaussianFourier.integral_rexp_neg_mul_sq_norm (inv_pos.2 h),rpow_div_two_eq_sqrt _ (by positivity),rpow_natCast,finrank_euclideanSpace_fin,div_inv_eq_mul]
  --> ⊢ 1 / √(π * s) ^ 3 * √(π * s) ^ 3 = 1
  field_simp
lemma Gm {a b} (ha : 0<a) (hb : 0<b) (x y : Space) : G a x*G b y=G (a+b) (y-x)*G (a*b/(a+b)) (x+(a/(a+b))•(y-x)) := by
  obtain ⟨z,rfl⟩ : ∃ z, y=x+z := ⟨y-x,by abel⟩
  --> ⊢ G a x * G b (x + z) = G (a + b) (x + z - x) * G (a * b / (a + b)) (x + (a / (a + b)) • (x + z - x))
  unfold G
  --> ⊢ G0 a * rexp (-a⁻¹ * ‖x‖ ^ 2) * (G0 b * rexp (-b⁻¹ * ‖x + z‖ ^ 2)) = G0 (a + b) * rexp (-(a + b)⁻¹ * ‖x + z - x‖ ^ 2) * (G0 (a * b / (a + b)) * rexp (-(a * b / (a + b))⁻¹ * ‖x + (a / (a + b)) • (x + z - x)‖ ^ 2))
  rw [add_sub_cancel_left,mul_mul_mul_comm,mul_mul_mul_comm (G0 (a+b)),← exp_add,← exp_add]
  --> ⊢ G0 a * G0 b * rexp (-a⁻¹ * ‖x‖ ^ 2 + -b⁻¹ * ‖x + z‖ ^ 2) = G0 (a + b) * G0 (a * b / (a + b)) * rexp (-(a + b)⁻¹ * ‖z‖ ^ 2 + -(a * b / (a + b))⁻¹ * ‖x + (a / (a + b)) • z‖ ^ 2)
  congr 1
  --> ⊢ G0 a * G0 b = G0 (a + b) * G0 (a * b / (a + b))
  · simp (disch := positivity) only [G0,sqrt_mul,sqrt_div]; /-> ⊢ 1 / (√π * √a) ^ 3 * (1 / (√π * √b) ^ 3) = 1 / (√π * √(a + b)) ^ 3 * (1 / (√π * (√a * √b / √(a + b))) ^ 3) -/ field_simp
  --> ⊢ rexp (-a⁻¹ * ‖x‖ ^ 2 + -b⁻¹ * ‖x + z‖ ^ 2) = rexp (-(a + b)⁻¹ * ‖z‖ ^ 2 + -(a * b / (a + b))⁻¹ * ‖x + (a / (a + b)) • z‖ ^ 2)
  · congr 1; simp only [norm_add_sq_real,norm_smul,inner_smul_right,mul_pow,norm_eq_abs,sq_abs]; field_simp; /-> ⊢ (-(‖x‖ ^ 2 * b) + -(a * (‖x‖ ^ 2 + 2 * inner ℝ x z + ‖z‖ ^ 2))) * (a + b) = -(a * b * ‖z‖ ^ 2) + -((a + b) * (‖x‖ ^ 2 * (a + b) + a * 2 * inner ℝ x z) + a ^ 2 * ‖z‖ ^ 2) -/ ring
lemma Gc {a b} (ha : 0<a) (hb : 0<b) (A B : Space) : HI volume (fun x => G a (x-A)*G b (x-B)) (G (a+b) (A-B)) := by
  refine ((Gi (s:=a*b/(a+b)) (by positivity) (A-(a/(a+b))•(A-B))).mul (G (a+b) (A-B))).c (fun x => ?_) (mul_one _)
  --> x : Space
  --> ⊢ G (a + b) (A - B) * G (a * b / (a + b)) (x - (A - (a / (a + b)) • (A - B))) = G a (x - A) * G b (x - B)
  rw [Gm ha hb,sub_sub_sub_cancel_left,sub_add]
lemma subs (x : Space) (S : Set ℝ) (m : MeasurableSet S) (h : ∀ u ∈ S, 0<u) : ∫ t in (fun u : ℝ => (u^2)⁻¹) '' S, π*G t x = cp*∫ u in S, exp (-‖x‖^2*u^2) := by
  rw [integral_image_eq_integral_abs_deriv_smul (f' := fun u => -(2*u/(u^2)^2)) m,← integral_const_mul]
  --> ⊢ ∫ (x_1 : ℝ) in S, |(-(2 * x_1 / (x_1 ^ 2) ^ 2))| • (π * G (x_1 ^ 2)⁻¹ x) = ∫ (a : ℝ) in S, cp * rexp (-‖x‖ ^ 2 * a ^ 2)
  · refine setIntegral_congr_fun m fun u hu => ?_
    --> u : ℝ;  hu : u ∈ S  ⊢ |(-(2 * u / (u ^ 2) ^ 2))| • (π * G (u ^ 2)⁻¹ x) = cp * rexp (-‖x‖ ^ 2 * u ^ 2)
    have := h u hu
    --> this : 0 < u
    simp only [G,G0,cp,abs_neg,inv_inv,smul_eq_mul]
    --> ⊢ |2 * u / (u ^ 2) ^ 2| * (π * (1 / √(π * (u ^ 2)⁻¹) ^ 3 * rexp (-u ^ 2 * ‖x‖ ^ 2))) = 2 / √π * rexp (-‖x‖ ^ 2 * u ^ 2)
    rw [abs_of_pos (by positivity),sqrt_mul pi_pos.le,sqrt_inv,sqrt_sq this.le]
    --> ⊢ 2 * u / (u ^ 2) ^ 2 * (π * (1 / (√π * u⁻¹) ^ 3 * rexp (-u ^ 2 * ‖x‖ ^ 2))) = 2 / √π * rexp (-‖x‖ ^ 2 * u ^ 2)
    field_simp; /-> ⊢ π = √π ^ 2 -/ rw [sq_sqrt pi_pos.le]
  --> ⊢ ∀ x ∈ S, HasDerivWithinAt (fun u => (u ^ 2)⁻¹) (-(2 * x / (x ^ 2) ^ 2)) S x
  · intro u hu
    --> u : ℝ;  hu : u ∈ S  ⊢ HasDerivWithinAt (fun u => (u ^ 2)⁻¹) (-(2 * u / (u ^ 2) ^ 2)) S u
    exact (((hasDerivAt_pow 2 u).inv (pow_pos (h u hu) 2).ne').congr_deriv (by simp [neg_div])).hasDerivWithinAt
  --> ⊢ InjOn (fun u => (u ^ 2)⁻¹) S
  · intro a ha b hb e
    --> a : ℝ;  ha : a ∈ S;  b : ℝ;  hb : b ∈ S;  e : (fun u => (u ^ 2)⁻¹) a = (fun u => (u ^ 2)⁻¹) b
    --> ⊢ a = b
    exact (sq_eq_sq₀ (h a ha).le (h b hb).le).1 (inv_injective e)
lemma K0 {x : Space} (h : x≠0) : HI (volume.restrict (Ioi 0)) (fun t => π*G (0+t) x) (1/‖x‖) := by
  have := norm_pos_iff.2 h
  --> this : 0 < ‖x‖
  refine .of ?_ (by positivity)
  --> ⊢ ∫ (x_1 : ℝ) in Ioi 0, π * G (0 + x_1) x = 1 / ‖x‖
  have e : (fun u : ℝ => (u^2)⁻¹) '' Ioi 0=Ioi 0 := by
    ext t; simp only [mem_image,mem_Ioi]; constructor
    --> t : ℝ  ⊢ (∃ x, 0 < x ∧ (x ^ 2)⁻¹ = t) → 0 < t
    · rintro ⟨u,h,rfl⟩; /-> u : ℝ;  h : 0 < u  ⊢ 0 < (u ^ 2)⁻¹ -/ positivity
    --> t : ℝ  ⊢ 0 < t → ∃ x, 0 < x ∧ (x ^ 2)⁻¹ = t
    · intro h; /-> h : 0 < t -/ exact ⟨(√t)⁻¹,by positivity,by simp [h.le]⟩
  have k := subs x (Ioi 0) measurableSet_Ioi fun _ h => h
  --> k : ∫ (t : ℝ) in (fun u => (u ^ 2)⁻¹) '' Ioi 0, π * G t x = cp * ∫ (u : ℝ) in Ioi 0, rexp (-‖x‖ ^ 2 * u ^ 2)
  rw [e,integral_gaussian_Ioi,sqrt_div pi_pos.le,sqrt_sq this.le] at k
  --> k : ∫ (t : ℝ) in Ioi 0, π * G t x = cp * (√π / ‖x‖ / 2)
  simp only [zero_add,k,cp]; /-> ⊢ 2 / √π * (√π / ‖x‖ / 2) = 1 / ‖x‖ -/ field_simp
lemma Kp {s} (h : 0<s) (r) : 0<KK s r := by
  have : 0<boys 0 (r^2/s) := intervalIntegral.intervalIntegral_pos_of_pos (Continuous.intervalIntegrable (by fun_prop) _ _) (fun x => by simp [exp_pos]) one_pos
  unfold KK cp; /-> ⊢ 0 < 2 / √π * (boys 0 (r ^ 2 / s) / √s) -/ positivity
lemma Km {s a b} (h : 0<s) (ha : 0 ≤ a) (hb : a ≤ b) : KK s b ≤ KK s a := by
  unfold KK cp; gcongr 2
  refine intervalIntegral.integral_mono zero_le_one (Continuous.intervalIntegrable (by fun_prop) _ _) (Continuous.intervalIntegrable (by fun_prop) _ _) fun x => ?_
  simp only [mul_zero,pow_zero,one_mul]; gcongr
@[fun_prop] lemma Kc (s) : Continuous (KK s) := by unfold KK boys; fun_prop
lemma Ki {s} (h : 0<s) (x : Space) : HI (volume.restrict (Ioi 0)) (fun t => π*G (s+t) x) (KK s ‖x‖) := by
  refine .of ?_ (Kp h _)
  --> ⊢ ∫ (x_1 : ℝ) in Ioi 0, π * G (s + x_1) x = KK s ‖x‖
  have e : (fun u : ℝ => (u^2)⁻¹) '' Ioo 0 (√s)⁻¹=Ioi s := by
    ext t; simp only [mem_image,mem_Ioi,mem_Ioo]; constructor
    --> t : ℝ  ⊢ (∃ x, (0 < x ∧ x < (√s)⁻¹) ∧ (x ^ 2)⁻¹ = t) → s < t
    · rintro ⟨u,⟨a,b⟩,rfl⟩
      --> u : ℝ;  a : 0 < u;  b : u < (√s)⁻¹  ⊢ s < (u ^ 2)⁻¹
      calc s=((√s)⁻¹^2)⁻¹ := by simp [h.le]
        _ < _ := by gcongr
    --> t : ℝ  ⊢ s < t → ∃ x, (0 < x ∧ x < (√s)⁻¹) ∧ (x ^ 2)⁻¹ = t
    · intro k; have := h.trans k; /-> k : s < t;  this : 0 < t -/ exact ⟨(√t)⁻¹,⟨by positivity,by gcongr⟩,by simp [this.le]⟩
  have k := subs x (Ioo 0 (√s)⁻¹) measurableSet_Ioo fun _ h => h.1
  --> k : ∫ (t : ℝ) in (fun u => (u ^ 2)⁻¹) '' Ioo 0 (√s)⁻¹, π * G t x = cp * ∫ (u : ℝ) in Ioo 0 (√s)⁻¹, rexp (-‖x‖ ^ 2 * u ^ 2)
  have l := (measurePreserving_add_left volume s).setIntegral_preimage_emb (measurableEmbedding_addLeft s) (fun t => π*G t x) (Ioi s)
  --> l : ∫ (x_1 : ℝ) in (fun x => s + x) ⁻¹' Ioi s, π * G (s + x_1) x = ∫ (y : ℝ) in Ioi s, π * G y x
  simp only [preimage_const_add_Ioi,sub_self] at l
  --> l : ∫ (x_1 : ℝ) in Ioi 0, π * G (s + x_1) x = ∫ (y : ℝ) in Ioi s, π * G y x
  rw [l,← e,k,← integral_Ioc_eq_integral_Ioo,← intervalIntegral.integral_of_le (by positivity),KK]
  --> ⊢ cp * ∫ (x_1 : ℝ) in 0..(√s)⁻¹, rexp (-‖x‖ ^ 2 * x_1 ^ 2) = cp * (boys 0 (‖x‖ ^ 2 / s) / √s)
  have m := intervalIntegral.smul_integral_comp_mul_left (a:=0) (b:=1) (fun u => exp (-‖x‖^2*u^2)) (√s)⁻¹
  --> m : (√s)⁻¹ • ∫ (x_1 : ℝ) in 0..1, rexp (-‖x‖ ^ 2 * ((√s)⁻¹ * x_1) ^ 2) = ∫ (x_1 : ℝ) in (√s)⁻¹ * 0..(√s)⁻¹ * 1, rexp (-‖x‖ ^ 2 * x_1 ^ 2)
  rw [mul_zero,mul_one] at m
  --> m : … = ∫ (x_1 : ℝ) in 0..(√s)⁻¹, rexp (-‖x‖ ^ 2 * x_1 ^ 2)
  rw [← m,div_eq_inv_mul,boys,smul_eq_mul]; congr 3; ext u
  --> u : ℝ  ⊢ rexp (-‖x‖ ^ 2 * ((√s)⁻¹ * u) ^ 2) = u ^ (2 * 0) * rexp (-(‖x‖ ^ 2 / s) * u ^ 2)
  simp only [mul_pow,inv_pow,sq_sqrt h.le]; /-> ⊢ rexp (-‖x‖ ^ 2 * (s⁻¹ * u ^ 2)) = u ^ (2 * 0) * rexp (-(‖x‖ ^ 2 / s) * u ^ 2) -/ ring_nf
lemma Kle {s} (h : 0<s) {x : Space} (k : x≠0) : KK s ‖x‖ ≤ 1/‖x‖ := by
  have l := (measurePreserving_add_left volume s).setIntegral_preimage_emb (measurableEmbedding_addLeft s) (fun t => π*G t x) (Ioi s)
  --> l : ∫ (x_1 : ℝ) in (fun x => s + x) ⁻¹' Ioi s, π * G (s + x_1) x = ∫ (y : ℝ) in Ioi s, π * G y x
  have m := K0 k
  --> m : HI (volume.restrict (Ioi 0)) (fun t => π * G (0 + t) x) (1 / ‖x‖)
  simp only [preimage_const_add_Ioi,sub_self,zero_add] at l m
  --> l : ∫ (x_1 : ℝ) in Ioi 0, π * G (s + x_1) x = ∫ (y : ℝ) in Ioi s, π * G y x
  --> m : HI (volume.restrict (Ioi 0)) (fun t => π * G t x) (1 / ‖x‖)
  rw [← (Ki h x).e,l,← m.e]
  --> ⊢ ∫ (y : ℝ) in Ioi s, π * G y x ≤ ∫ (x_1 : ℝ) in Ioi 0, π * G x_1 x
  exact setIntegral_mono_set m.i (.of_forall fun t => mul_nonneg pi_pos.le (Gn _ _)) (Ioi_subset_Ioi h.le).eventuallyLE
lemma smear {a s} (ha : 0<a) (hs : 0 ≤ s) (A B : Space) (f : Space → ℝ) (h : ∀ᵐ x, HI (volume.restrict (Ioi 0)) (fun t => π*G (s+t) (x-B)) (f x)) : HI volume (fun x => G a (x-A)*f x) (KK (a+s) ‖A-B‖) := by
  have k := (Ki (s:=a+s) (by positivity) (A-B)).prod (ν:=volume) (fun p : ℝ × Space => G a (p.2-A)*(π*G (s+p.1) (p.2-B))) (by unfold G G0; fun_prop) (fun _ => by unfold G G0; positivity) (by
    --> ⊢ ∀ᵐ (x : ℝ) ∂volume.restrict (Ioi 0), HI volume (fun y => G a ((x, y).2 - A) * (π * G (s + (x, y).1) ((x, y).2 - B))) (π * G (a + s + x) (A - B))
    filter_upwards [ae_restrict_mem measurableSet_Ioi] with t (ht : 0<t)
    --> t : ℝ;  ht : 0 < t
    --> ⊢ HI volume (fun y => G a (y - A) * (π * G (s + t) (y - B))) (π * G (a + s + t) (A - B))
    exact ((Gc ha (b:=s+t) (by positivity) A B).mul π).c (fun x => by ring) (by rw [add_assoc]))
  --> k : HI ((volume.restrict (Ioi 0)).prod volume) (fun p => G a (p.2 - A) * (π * G (s + p.1) (p.2 - B))) (KK (a + s) ‖A - B‖)
  have e := h.mono fun x h => (h.mul (G a (x-A))).e
  --> e : ∀ᵐ (x : Space), ∫ (x_1 : ℝ) in Ioi 0, G a (x - A) * (π * G (s + x_1) (x - B)) = G a (x - A) * f x
  exact ⟨k.i.integral_prod_right.congr e,by rw [← k.e,integral_prod_symm _ k.i]; /-> ⊢ ∫ (x : Space), G a (x - A) * f x = ∫ (y : Space), ∫ (x : ℝ) in Ioi 0, G a ((x, y).2 - A) * (π * G (s + (x, y).1) ((x, y).2 - B)) -/ exact (integral_congr_ae e).symm⟩
lemma sm0 {a} (h : 0<a) (A B : Space) : HI volume (fun x => G a (x-A)*(1/‖x-B‖)) (KK a ‖A-B‖) :=
  (smear h le_rfl A B (fun x => 1/‖x-B‖) ((volume.ae_ne B).mono fun x h => K0 (sub_ne_zero.2 h))).c (fun _ => rfl) (by simp)
lemma pd {ι : Type} (S : Finset ι) (q s : ι → ℝ) (x : ι → Space) (h : ∀ i ∈ S, 0<s i) : 0 ≤ ∑ i ∈ S, ∑ j ∈ S, q i*q j*KK (s i+s j) ‖x i-x j‖ := by
  rw [← (HI.sum S fun i a => HI.sum S fun j b => (Ki (add_pos (h i a) (h j b)) (x i-x j)).mul (q i*q j)).e]
  --> ⊢ 0 ≤ ∫ (x_1 : ℝ) in Ioi 0, ∑ i ∈ S, ∑ i_1 ∈ S, q i * q i_1 * (π * G (s i + s i_1 + x_1) (x i - x i_1))
  refine setIntegral_nonneg measurableSet_Ioi fun t (ht : 0<t) => ?_
  --> t : ℝ;  ht : 0 < t  ⊢ 0 ≤ ∑ i ∈ S, ∑ i_1 ∈ S, q i * q i_1 * (π * G (s i + s i_1 + t) (x i - x i_1))
  have p := fun i a => add_pos (h i a) (half_pos ht)
  --> p : ∀ i ∈ S, 0 < s i + t / 2
  refine ((HI.sum S fun i a => HI.sum S fun j b => ((Gc (p i a) (p j b) (x i) (x j)).mul π).mul (q i*q j)).c (g:=fun y => π*(∑ i ∈ S, q i*G (s i+t/2) (y-x i))^2) (fun y => ?_) ?_).pos fun y => by positivity
  --> y : Space
  --> ⊢ ∑ i ∈ S, ∑ i_1 ∈ S, q i * q i_1 * (π * (G (s i + t / 2) (y - x i) * G (s i_1 + t / 2) (y - x i_1))) = π * (∑ i ∈ S, q i * G (s i + t / 2) (y - x i)) ^ 2
  · rw [sq,Finset.sum_mul_sum]; simp only [Finset.mul_sum]; congr! 2; /-> x✝¹ : ι;  a✝¹ : x✝¹ ∈ S;  x✝ : ι;  a✝ : x✝ ∈ S  ⊢ q x✝¹ * q x✝ * (π * (G (s x✝¹ + t / 2) (y - x x✝¹) * G (s x✝ + t / 2) (y - x x✝))) = π * (q x✝¹ * G (s x✝¹ + t / 2) (y - x x✝¹) * (q x✝ * G (s x✝ + t / 2) (y - x x✝))) -/ ring
  --> ⊢ ∑ i ∈ S, ∑ i_1 ∈ S, q i * q i_1 * (π * G (s i + t / 2 + (s i_1 + t / 2)) (x i - x i_1)) = …
  · congr! 5; /-> x✝¹ : ι;  a✝¹ : x✝¹ ∈ S;  x✝ : ι;  a✝ : x✝ ∈ S  ⊢ s x✝¹ + t / 2 + (s x✝ + t / 2) = s x✝¹ + s x✝ + t -/ ring
lemma G2 {s} (h : 0<s) (A : Space) : HI volume (fun x => ‖x-A‖^2*G s (x-A)) (3/2*s) := by
  refine .of ?_ (by positivity)
  --> ⊢ ∫ (x : Space), ‖x - A‖ ^ 2 * G s (x - A) = 3 / 2 * s
  rw [integral_sub_right_eq_self (fun x => ‖x‖^2*G s x)]
  --> ⊢ ∫ (x : Space), ‖x‖ ^ 2 * G s x ∂volume = 3 / 2 * s
  have k := (Gi h 0).e
  --> k : ∫ (x : Space), G s (x - 0) = 1
  simp only [sub_zero,G] at k ⊢
  --> k : ∫ (x : Space), G0 s * rexp (-s⁻¹ * ‖x‖ ^ 2) = 1
  --> ⊢ ∫ (x : Space), ‖x‖ ^ 2 * (G0 s * rexp (-s⁻¹ * ‖x‖ ^ 2)) ∂volume = 3 / 2 * s
  rw [integral_fun_norm_addHaar volume (fun r => G0 s*exp (-s⁻¹*r^2))] at k
  --> k : Module.finrank ℝ Space • volume.real (Metric.ball 0 1) • ∫ (y : ℝ) in Ioi 0, y ^ (Module.finrank ℝ Space - 1) • (G0 s * rexp (-s⁻¹ * y ^ 2)) = 1
  rw [integral_fun_norm_addHaar volume (fun r => r^2*(G0 s*exp (-s⁻¹*r^2)))]
  --> ⊢ Module.finrank ℝ Space • volume.real (Metric.ball 0 1) • ∫ (y : ℝ) in Ioi 0, y ^ (Module.finrank ℝ Space - 1) • (y ^ 2 * (G0 s * rexp (-s⁻¹ * y ^ 2))) = 3 / 2 * s
  have e : ∫ r in Ioi (0:ℝ), r^(4:ℝ)*exp (-s⁻¹*r^(2:ℝ)) = 3/2*s*∫ r in Ioi (0:ℝ), r^(2:ℝ)*exp (-s⁻¹*r^(2:ℝ)) := by
    iterate 2 rw [integral_rpow_mul_exp_neg_mul_rpow two_pos (by norm_num) (inv_pos.2 h)]
    --> ⊢ s⁻¹ ^ (-(4 + 1) / 2) * (1 / 2) * Gamma ((4 + 1) / 2) = 3 / 2 * s * (s⁻¹ ^ (-(2 + 1) / 2) * (1 / 2) * Gamma ((2 + 1) / 2))
    rw [show (4+1:ℝ)/2=(2+1)/2+1 by norm_num,Real.Gamma_add_one (by norm_num),show -(4+1:ℝ)/2= -(2+1)/2-1 by norm_num,rpow_sub_one (by positivity),div_inv_eq_mul]; /-> ⊢ s⁻¹ ^ (-(2 + 1) / 2) * s * (1 / 2) * ((2 + 1) / 2 * Gamma ((2 + 1) / 2)) = … -/ ring
  simp only [rpow_ofNat] at e
  simp only [finrank_euclideanSpace_fin,smul_eq_mul,nsmul_eq_mul,mul_left_comm _ (G0 s),integral_const_mul,Nat.reduceSub] at k ⊢
  --> k : G0 s * (↑3 * (volume.real (Metric.ball 0 1) * ∫ (a : ℝ) in Ioi 0, a ^ 2 * rexp (-s⁻¹ * a ^ 2))) = 1
  --> ⊢ G0 s * (↑3 * (volume.real (Metric.ball 0 1) * ∫ (a : ℝ) in Ioi 0, a ^ 2 * (a ^ 2 * rexp (-s⁻¹ * a ^ 2)))) = 3 / 2 * s
  simp only [← mul_assoc,← pow_add,Nat.reduceAdd]
  --> ⊢ G0 s * ↑3 * volume.real (Metric.ball 0 1) * ∫ (a : ℝ) in Ioi 0, a ^ 4 * rexp (-s⁻¹ * a ^ 2) = 3 / 2 * s
  rw [e]; /-> ⊢ … * (3 / 2 * s * ∫ (r : ℝ) in Ioi 0, r ^ 2 * rexp (-s⁻¹ * r ^ 2)) = 3 / 2 * s -/ linear_combination 3/2*s*k
lemma marg {n} (ρ : Fin n → Space → ℝ) (h : ∀ i, HI volume (ρ i) 1) (i) {f : Space → ℝ} {a} (k : HI volume (fun y => ρ i y*f y) a) : HI volume (fun x : Fin n → Space => f (x i)*∏ j, ρ j (x j)) a := by
  have l j : HI volume (fun y => ρ j y*if j=i then f y else 1) (if j=i then a else 1) := by
    by_cases e : j=i <;> simp [e,h,k]
  refine HI.c ⟨Integrable.fintype_prod fun j => (l j).i,integral_fintype_prod_eq_prod (fun j y => ρ j y*if j=i then f y else 1)⟩ (fun x => ?_) ?_
  --> x : Fin n → Space
  --> ⊢ (∏ i_1, ρ i_1 (x i_1) * if i_1 = i then f (x i_1) else 1) = f (x i) * ∏ j, ρ j (x j)
  · rw [Finset.prod_mul_distrib]; /-> ⊢ ((∏ x_1, ρ x_1 (x x_1)) * ∏ x_1, if x_1 = i then f (x x_1) else 1) = f (x i) * ∏ j, ρ j (x j) -/ simp [mul_comm]
  --> ⊢ (∏ i_1, ∫ (x : Space), ρ i_1 x * if i_1 = i then f x else 1) = a
  · simp only [(l _).e]; /-> ⊢ (∏ x, if x = i then a else 1) = a -/ simp
abbrev Cf := Fin 20 → Space
def ins (i : Fin 20) : Space × (Fin 19 → Space) ≃ᵐ Cf := (MeasurableEquiv.piFinSuccAbove (fun _ => Space) i).symm
lemma insm (i) : MeasurePreserving (ins i) (volume.prod volume) volume := (volume_preserving_piFinSuccAbove (fun _ => Space) i).symm
lemma inse (i p) : ins i p=Fin.insertNth (α:=fun _ => Space) i p.1 p.2 := rfl
lemma marg2 (ρ : Fin 20 → Space → ℝ) (h : ∀ i, HI volume (ρ i) 1) (m : ∀ i, Measurable (ρ i)) (p : ∀ i x, 0 ≤ ρ i x) (i j) (ne : j≠i) {f : Space → ℝ} {a} (l : ∀ x, HI volume (fun y => ρ j y*(1/‖y-x‖)) (f x)) (k : HI volume (fun y => ρ i y*f y) a) : HI volume (fun x : Cf => 1/‖x i-x j‖*∏ j, ρ j (x j)) a := by
  obtain ⟨j,rfl⟩ := Fin.exists_succAbove_eq ne
  --> j : Fin 19;  ne : i.succAbove j ≠ i
  --> l : ∀ (x : Space), HI volume (fun y => ρ (i.succAbove j) y * (1 / ‖y - x‖)) (f x)
  --> ⊢ HI volume (fun x => 1 / ‖x i - x (i.succAbove j)‖ * ∏ j, ρ j (x j)) a
  have u := k.prod (ν:=volume) (fun z : Space × (Fin 19 → Space) => ρ i z.1*(1/‖z.2 j-z.1‖*∏ b, ρ (i.succAbove b) (z.2 b))) (by fun_prop) (fun z => mul_nonneg (p _ _) (mul_nonneg (by positivity) (Finset.prod_nonneg fun _ _ => p _ _))) (.of_forall fun x => (marg (fun b => ρ (i.succAbove b)) (fun _ => h _) j (l x)).mul (ρ i x))
  --> u : HI (volume.prod volume) (fun z => ρ i z.1 * (1 / ‖z.2 j - z.1‖ * ∏ b, ρ (i.succAbove b) (z.2 b))) a
  have v := u.c (g:=(fun x : Cf => 1/‖x i-x (i.succAbove j)‖*∏ j, ρ j (x j)) ∘ ins i) (fun z => by
    --> z : Space × (Fin 19 → Space)
    --> ⊢ ρ i z.1 * (1 / ‖z.2 j - z.1‖ * ∏ b, ρ (i.succAbove b) (z.2 b)) = (… ∘ ⇑(ins i)) z
    simp only [Function.comp,inse,Fin.prod_univ_succAbove _ i,Fin.insertNth_apply_same,Fin.insertNth_apply_succAbove]; rw [norm_sub_rev]; ring) rfl
  --> v : HI (volume.prod volume) ((fun x => 1 / ‖x i - x (i.succAbove j)‖ * ∏ j, ρ j (x j)) ∘ ⇑(ins i)) a
  exact ⟨((insm i).integrable_comp_emb (ins i).measurableEmbedding).1 v.i,((insm i).integral_comp' _).symm.trans v.e⟩
lemma polar {f : Space → ℝ} (I : Integrable f) (h : ∀ v : Space, ‖v‖=1 → IntegrableOn (fun r : ℝ => r^2*f (r•v)) (Ioi 0) → 0 ≤ ∫ r in Ioi (0:ℝ), r^2*f (r•v)) : 0 ≤ ∫ x, f x := by
  let e := (homeomorphUnitSphereProd Space).toMeasurableEquiv
  have m := MeasurePreserving.symm e (volume : Measure Space).measurePreserving_homeomorphUnitSphereProd
  --> m : MeasurePreserving (⇑e.symm) (volume.toSphere.prod (Measure.volumeIoiPow (Module.finrank ℝ Space - 1))) (Measure.comap Subtype.val volume)
  have ms : MeasurableSet ({0}ᶜ : Set Space) := (measurableSet_singleton _).compl
  have J := (m.integrable_comp_emb e.symm.measurableEmbedding).2 ((integrableOn_iff_comap_subtypeVal ms).1 I.integrableOn)
  --> J : Integrable ((f ∘ Subtype.val) ∘ ⇑e.symm) (volume.toSphere.prod (Measure.volumeIoiPow (Module.finrank ℝ Space - 1)))
  rw [← restrict_compl_singleton (μ:=volume) (0:Space),← integral_subtype_comap ms,← m.integral_comp']
  --> ⊢ 0 ≤ ∫ (x : ↑(Metric.sphere 0 1) × ↑(Ioi 0)), f ↑(e.symm x) ∂volume.toSphere.prod (Measure.volumeIoiPow (Module.finrank ℝ Space - 1))
  refine le_of_le_of_eq ?_ (integral_prod _ J).symm
  --> ⊢ 0 ≤ ∫ (x : ↑(Metric.sphere 0 1)), ∫ (y : ↑(Ioi 0)), ((f ∘ Subtype.val) ∘ ⇑e.symm) (x, y) ∂Measure.volumeIoiPow (Module.finrank ℝ Space - 1) ∂volume.toSphere
  refine integral_nonneg_of_ae (J.prod_right_ae.mono fun v k => ?_)
  --> v : ↑(Metric.sphere 0 1)
  --> k : Integrable (fun y => ((f ∘ Subtype.val) ∘ ⇑e.symm) (v, y)) (Measure.volumeIoiPow (Module.finrank ℝ Space - 1))
  --> ⊢ 0 v ≤ (fun x => …) v
  change Integrable (fun r : Ioi (0:ℝ) => f (r.1•v.1)) _ at k
  --> k : Integrable (fun r => f (↑r • ↑v)) (Measure.volumeIoiPow (Module.finrank ℝ Space - 1))
  change 0 ≤ ∫ r : Ioi (0:ℝ), f (r.1•v.1) ∂_
  --> ⊢ 0 ≤ ∫ (r : ↑(Ioi 0)), f (↑r • ↑v) ∂Measure.volumeIoiPow (Module.finrank ℝ Space - 1)
  simp only [finrank_euclideanSpace_fin,Nat.reduceSub,Measure.volumeIoiPow] at k ⊢
  --> k : Integrable (fun r => f (↑r • ↑v)) ((Measure.comap Subtype.val volume).withDensity fun r => ENNReal.ofReal (↑r ^ 2))
  --> ⊢ 0 ≤ ∫ (r : ↑(Ioi 0)), f (↑r • ↑v) ∂(Measure.comap Subtype.val volume).withDensity fun r => ENNReal.ofReal (↑r ^ 2)
  rw [integrable_withDensity_iff_integrable_smul' (by fun_prop) (by simp)] at k
  --> k : Integrable (fun x => (ENNReal.ofReal (↑x ^ 2)).toReal • f (↑x • ↑v)) (Measure.comap Subtype.val volume)
  rw [integral_withDensity_eq_integral_toReal_smul (by fun_prop) (by simp)]
  --> ⊢ 0 ≤ ∫ (x : ↑(Ioi 0)), (ENNReal.ofReal (↑x ^ 2)).toReal • f (↑x • ↑v) ∂Measure.comap Subtype.val volume
  simp only [ENNReal.toReal_ofReal (sq_nonneg _),smul_eq_mul] at k ⊢
  --> k : Integrable (fun x => ↑x ^ 2 * f (↑x • ↑v)) (Measure.comap Subtype.val volume)
  --> ⊢ 0 ≤ ∫ (x : ↑(Ioi 0)), ↑x ^ 2 * f (↑x • ↑v) ∂Measure.comap Subtype.val volume
  rw [integral_subtype_comap measurableSet_Ioi (fun r : ℝ => r^2*f (r•v.1))]
  --> ⊢ 0 ≤ ∫ (x : ℝ) in Ioi 0, x ^ 2 * f (x • ↑v) ∂volume
  exact h v (by simp) ((integrableOn_iff_comap_subtypeVal measurableSet_Ioi).2 k)
def X (A : ℕ) : Space := !₂[px A,py A,0]
lemma Xd (A B) : ‖X A-X B‖=dd A B := by
  unfold dd; split_ifs with h
  --> h : A = B  ⊢ ‖X A - X B‖ = 0
  · simp [h]
  --> h : ¬A = B  ⊢ ‖X A - X B‖ = √((px A - px B) ^ 2 + (py A - py B) ^ 2)
  · simp [X,EuclideanSpace.norm_eq,Fin.sum_univ_three]
notation "rg" => Finset.range
lemma pot (x : Cf) : particles.potential x=∑ i, (∑ j ∈ Finset.Iio i, 1/‖x i-x j‖-∑ B ∈ rg 5, ZZ B*(1/‖x i-X B‖))+nr := by
  have n : nuclei=[(ZZ 0,X 0),(ZZ 1,X 1),(ZZ 2,X 2),(ZZ 3,X 3),(ZZ 4,X 4)] := by simp [nuclei,ZZ,X,px,py]
  have c (i : Fin 20) : (![-1,-1,-1,-1,-1,-1,-1,-1,-1,-1,-1,-1,-1,-1,-1,-1,-1,-1,-1,-1] i : ℝ)= -1 := by fin_cases i <;> rfl
  simp only [particles,moving,c,n]
  --> ⊢ ∑ x_1, (∑ x_2 < x_1, -1 * -1 / ‖x x_1 - x x_2‖ + (List.map (fun n => -1 * n.1 / ‖x x_1 - n.2‖) [(ZZ 0, X 0), (ZZ 1, X 1), (ZZ 2, X 2), (ZZ 3, X 3), (ZZ 4, X 4)]).sum) + nuclearRepulsion [(ZZ 0, X 0), (ZZ 1, X 1), (ZZ 2, X 2), (ZZ 3, X 3), (ZZ 4, X 4)] = …
  refine congrArg₂ _ (Finset.sum_congr rfl fun i _ => ?_) ?_
  --> i : Fin 20;  x✝ : i ∈ Finset.univ
  --> ⊢ ∑ x_1 < i, -1 * -1 / ‖x i - x x_1‖ + (List.map (fun n => -1 * n.1 / ‖x i - n.2‖) …).sum = ∑ j < i, 1 / ‖x i - x j‖ - …
  · simp [Finset.sum_range_succ]; /-> ⊢ ∑ x_1 < i, ‖x i - x x_1‖⁻¹ + (-ZZ 0 / ‖x i - X 0‖ + (-ZZ 1 / ‖x i - X 1‖ + (-ZZ 2 / ‖x i - X 2‖ + (-ZZ 3 / ‖x i - X 3‖ + -ZZ 4 / ‖x i - X 4‖)))) = ∑ x_1 < i, ‖x i - x x_1‖⁻¹ - (ZZ 0 * ‖x i - X 0‖⁻¹ + ZZ 1 * ‖x i - X 1‖⁻¹ + ZZ 2 * ‖x i - X 2‖⁻¹ + ZZ 3 * ‖x i - X 3‖⁻¹ + ZZ 4 * ‖x i - X 4‖⁻¹) -/ ring
  --> ⊢ nuclearRepulsion [(ZZ 0, X 0), (ZZ 1, X 1), (ZZ 2, X 2), (ZZ 3, X 3), (ZZ 4, X 4)] = nr
  · simp [nuclearRepulsion,nr,Xd,Finset.sum_range_succ]; ring
abbrev ev (k : Fin 3) : Space := EuclideanSpace.single k 1
def kin (f : Cf → ℝ) (x : Cf) := ∑ i, ∑ k, fderiv ℝ f x (Pi.single i (ev k))^2/2
lemma ene (f) : particles.energy f=∫ x, kin f x+particles.potential x*f x^2 := by
  have c i : particles.mass i=1 := by fin_cases i <;> rfl
  simp only [Particles.energy,kinetic,c,mul_one,kin]
lemma line {E : Type} [NormedAddCommGroup E] [NormedSpace ℝ E] {f : E → ℝ} (h : Differentiable ℝ f) (x v : E) (t : ℝ) : HasDerivAt (fun t : ℝ => f (x+t•v)) (fderiv ℝ f (x+t•v) v) t := …  -- left out, as it's much like another proof
def orb (i : ℕ) (x : Space) := ∑ k ∈ rg 8, c0 i k/√(nm i)*G (aa i k) (x-X (site i))
def dor (i : ℕ) (x : Space) := ∑ k ∈ rg 8, c0 i k/√(nm i)*G (aa i k) (x-X (site i))*(-2/aa i k)
abbrev Sm (f : Cf → ℝ) := ContDiff ℝ (⊤:ℕ∞) f
lemma orbs (i) : ContDiff ℝ (⊤:ℕ∞) (orb i) := ContDiff.sum fun k _ => contDiff_const.mul (contDiff_const.mul (contDiff_const.mul ((contDiff_id.sub contDiff_const).norm_sq ℝ)).exp)
def pr (x : Cf) := ∏ i : Fin 20, orb i (x i)
lemma prs : Sm pr := contDiff_prod fun i _ => (orbs i).comp (contDiff_apply ℝ Space i)
lemma Sm.d {f} (h : Sm f) : Differentiable ℝ f := h.differentiable (by simp)
lemma orbd (i x k) : HasDerivAt (fun t : ℝ => orb i (x+t•ev k)) (dor i x*(x-X (site i)) k) 0 := by
  unfold dor; rw [Finset.sum_mul]
  --> ⊢ HasDerivAt (fun t => orb i (x + t • ev k)) (∑ i_1 ∈ rg 8, c0 i i_1 / √(nm i) * G (aa i i_1) (x - X (site i)) * (-2 / aa i i_1) * (x - X (site i)).ofLp k) 0
  refine HasDerivAt.fun_sum fun l _ => ?_
  --> l : ℕ;  x✝ : l ∈ rg 8
  --> ⊢ HasDerivAt (fun t => c0 i l / √(nm i) * G (aa i l) (x + t • ev k - X (site i))) (c0 i l / √(nm i) * G (aa i l) (x - X (site i)) * (-2 / aa i l) * (x - X (site i)).ofLp k) 0
  refine (((((((hasDerivAt_id' (0:ℝ)).smul_const (ev k)).const_add x).sub_const (X (site i))).norm_sq.const_mul (-(aa i l)⁻¹)).exp.const_mul (G0 (aa i l))).const_mul (c0 i l/√(nm i))).congr_deriv ?_
  --> ⊢ c0 i l / √(nm i) * (G0 (aa i l) * (rexp (-(aa i l)⁻¹ * ‖x + 0 • ev k - X (site i)‖ ^ 2) * (-(aa i l)⁻¹ * (2 * inner ℝ (x + 0 • ev k - X (site i)) (1 • ev k))))) = … * (x - X (site i)).ofLp k
  simp [G,ev,EuclideanSpace.inner_single_right]; /-> ⊢ -(c0 i l / √(nm i) * (G0 (aa i l) * (rexp (-((aa i l)⁻¹ * ‖x - X (site i)‖ ^ 2)) * ((aa i l)⁻¹ * (2 * (x.ofLp k - (X (site i)).ofLp k)))))) = c0 i l / √(nm i) * (G0 (aa i l) * rexp (-((aa i l)⁻¹ * ‖x - X (site i)‖ ^ 2))) * (-2 / aa i l) * (x.ofLp k - (X (site i)).ofLp k) -/ ring
section
variable (F : Facts)
include F
lemma fp (i : Fin 20) {k} (h : k ∈ rg 8) : 0 < nm i ∧ 0 < aa i k ∧ 0 < c0 i k := F.2.2.2.2.2.2.2.2.1 i i.2 k (Finset.mem_range.1 h)
lemma mup (i : Fin 20) {k l} (a : k ∈ rg 8) (b : l ∈ rg 8) : 0 < mu i k l := by
  have := (fp F i a).2.1; have := (fp F i b).2.1; unfold mu; /-> this✝ : 0 < aa (↑i) k;  this : 0 < aa (↑i) l  ⊢ 0 < aa (↑i) k * aa (↑i) l / (aa (↑i) k + aa (↑i) l) -/ positivity
lemma orbp (i : Fin 20) (x) : 0 < orb i x := Finset.sum_pos (fun k h => by
  --> ⊢ 0 < c0 (↑i) k / √(nm ↑i) * G (aa (↑i) k) (x - X (site ↑i))
  obtain ⟨a,b,c⟩ := fp F i h
  --> a : 0 < nm ↑i;  b : 0 < aa (↑i) k;  c : 0 < c0 (↑i) k
  exact mul_pos (by positivity) (Gp b _)) (by simp)
lemma prp (x) : 0 < pr x := Finset.prod_pos fun i _ => orbp F i _
lemma trm (i : Fin 20) {k l} (a : k ∈ rg 8) (b : l ∈ rg 8) (x) : (c0 i k/√(nm i)*G (aa i k) x)*(c0 i l/√(nm i)*G (aa i l) x)=WW i k l*G (mu i k l) x := by
  rw [mul_mul_mul_comm,Gm (fp F i a).2.1 (fp F i b).2.1,div_mul_div_comm,mul_self_sqrt (fp F i a).1.le]
  --> ⊢ c0 (↑i) k * c0 (↑i) l / nm ↑i * (G (aa (↑i) k + aa (↑i) l) (x - x) * G (aa (↑i) k * aa (↑i) l / (aa (↑i) k + aa (↑i) l)) (x + (aa (↑i) k / (aa (↑i) k + aa (↑i) l)) • (x - x))) = WW (↑i) k l * G (mu (↑i) k l) x
  have z s : G s 0=G0 s := by simp [G]
  simp only [sub_self,smul_zero,add_zero,z,WW,mu]; /-> ⊢ c0 (↑i) k * c0 (↑i) l / nm ↑i * (G0 (aa (↑i) k + aa (↑i) l) * G … x) = c0 (↑i) k * c0 (↑i) l * G0 (aa (↑i) k + aa (↑i) l) / nm ↑i * G (aa (↑i) k * aa (↑i) l / (aa (↑i) k + aa (↑i) l)) x -/ ring
lemma den (i : Fin 20) (f : Space → ℝ) {v : ℕ → ℕ → ℝ} (h : ∀ k l, 0 < mu i k l → HI volume (fun x => G (mu i k l) (x-X (site i))*f x) (v k l)) : HI volume (fun x => orb i x^2*f x) (∑ k ∈ rg 8, ∑ l ∈ rg 8, WW i k l*v k l) := by
  refine (HI.sum _ fun k a => HI.sum _ fun l b => (h k l (mup F i a b)).mul (WW i k l)).c (fun x => ?_) rfl
  --> x : Space
  --> ⊢ ∑ i_1 ∈ rg 8, ∑ i_2 ∈ rg 8, WW (↑i) i_1 i_2 * (G (mu (↑i) i_1 i_2) (x - X (site ↑i)) * f x) = orb (↑i) x ^ 2 * f x
  rw [sq,orb,Finset.sum_mul_sum]; simp only [Finset.sum_mul]
  --> ⊢ … = ∑ x_1 ∈ rg 8, ∑ i_1 ∈ rg 8, c0 (↑i) x_1 / √(nm ↑i) * G (aa (↑i) x_1) (x - X (site ↑i)) * (c0 (↑i) i_1 / √(nm ↑i) * G (aa (↑i) i_1) (x - X (site ↑i))) * f x
  congr! 2 with k a l b; rw [trm F i a b]; /-> k : ℕ;  a : k ∈ rg 8;  l : ℕ;  b : l ∈ rg 8  ⊢ WW (↑i) k l * (G (mu (↑i) k l) (x - X (site ↑i)) * f x) = WW (↑i) k l * G (mu (↑i) k l) (x - X (site ↑i)) * f x -/ ring
lemma on1 (i : Fin 20) : HI volume (fun x => orb i x^2) 1 := by
  refine (den F i (fun _ => 1) (v:=fun _ _ => 1) fun k l h => by simpa using Gi h _).c (by simp) ?_
  --> ⊢ ∑ k ∈ rg 8, ∑ l ∈ rg 8, WW (↑i) k l * 1 = 1
  simp only [mul_one,WW,← Finset.sum_div]; /-> ⊢ (∑ i_1 ∈ rg 8, ∑ i_2 ∈ rg 8, c0 (↑i) i_1 * c0 (↑i) i_2 * G0 (aa (↑i) i_1 + aa (↑i) i_2)) / nm ↑i = 1 -/ exact div_self (fp F i (k:=0) (by simp)).1.ne'
lemma ov (i : Fin 20) (y) : HI volume (fun x => orb i x^2*(1/‖x-y‖)) (∑ k ∈ rg 8, ∑ l ∈ rg 8, WW i k l*KK (mu i k l) ‖X (site i)-y‖) := den F i _ fun k l h => sm0 h _ _
lemma pv (i : Fin 20) (B) : HI volume (fun x : Cf => 1/‖x i-X B‖*pr x^2) (VV i B) :=
  (marg _ (on1 F) i (ov F i (X B))).c (fun x => by rw [pr,Finset.prod_pow]) (by simp only [Xd,VV])
lemma pj (i j : Fin 20) (h : j≠i) : HI volume (fun x : Cf => 1/‖x i-x j‖*pr x^2) (JJ i j) := by
  refine (marg2 _ (on1 F) (fun i => ((orbs i).continuous.pow 2).measurable) (fun _ _ => sq_nonneg _) i j h (ov F j) (den F i _ (v:=fun k l => ∑ m ∈ rg 8, ∑ n ∈ rg 8, WW j m n*KK (mu i k l+mu j m n) ‖X (site i)-X (site j)‖) fun k l p => ?_)).c (fun x => by rw [pr,Finset.prod_pow]) (by simp only [JJ,Xd,Finset.mul_sum,mul_assoc])
  --> k l : ℕ;  p : 0 < mu (↑i) k l
  --> ⊢ HI volume (fun x => G (mu (↑i) k l) (x - X (site ↑i)) * ∑ k ∈ rg 8, ∑ l ∈ rg 8, WW (↑j) k l * KK (mu (↑j) k l) ‖X (site ↑j) - x‖) (∑ m ∈ rg 8, ∑ n ∈ rg 8, WW (↑j) m n * KK (mu (↑i) k l + mu (↑j) m n) ‖X (site ↑i) - X (site ↑j)‖)
  refine (HI.sum _ fun m a => HI.sum _ fun n b => (smear p (mup F j a b).le (X (site i)) (X (site j)) _ (.of_forall fun x => Ki (mup F j a b) _)).mul (WW j m n)).c (fun x => ?_) rfl
  --> x : Space
  --> ⊢ ∑ i_1 ∈ rg 8, ∑ i_2 ∈ rg 8, WW (↑j) i_1 i_2 * (G (mu (↑i) k l) (x - X (site ↑i)) * KK (mu (↑j) i_1 i_2) ‖x - X (site ↑j)‖) = …
  simp only [Finset.mul_sum,norm_sub_rev x,mul_left_comm]
lemma ot (i : Fin 20) : HI volume (fun x => dor i x^2*(‖x-X (site i)‖^2/2)) (TT i) := by
  refine (HI.sum _ fun k (a : k ∈ rg 8) => HI.sum _ fun l (b : l ∈ rg 8) => (G2 (mup F i a b) (X (site i))).mul (WW i k l*2/aa i k/aa i l)).c (fun x => ?_) ?_
  --> x : Space
  --> ⊢ ∑ i_1 ∈ rg 8, ∑ i_2 ∈ rg 8, WW (↑i) i_1 i_2 * 2 / aa (↑i) i_1 / aa (↑i) i_2 * (‖x - X (site ↑i)‖ ^ 2 * G (mu (↑i) i_1 i_2) (x - X (site ↑i))) = …
  · rw [sq (dor _ _),dor,Finset.sum_mul_sum]; simp only [Finset.sum_mul]
    --> ⊢ … = ∑ x_1 ∈ rg 8, ∑ i_1 ∈ rg 8, c0 (↑i) x_1 / √(nm ↑i) * G (aa (↑i) x_1) (x - X (site ↑i)) * (-2 / aa (↑i) x_1) * (c0 (↑i) i_1 / √(nm ↑i) * G (aa (↑i) i_1) (x - X (site ↑i)) * (-2 / aa (↑i) i_1)) * (‖x - X (site ↑i)‖ ^ 2 / 2)
    congr! 2 with k a l b; rw [mul_mul_mul_comm _ (-2/aa i k),trm F i a b]; /-> k : ℕ;  a : k ∈ rg 8;  l : ℕ;  b : l ∈ rg 8  ⊢ WW (↑i) k l * 2 / aa (↑i) k / aa (↑i) l * (‖x - X (site ↑i)‖ ^ 2 * G (mu (↑i) k l) (x - X (site ↑i))) = WW (↑i) k l * G (mu (↑i) k l) (x - X (site ↑i)) * (-2 / aa (↑i) k * (-2 / aa (↑i) l)) * (‖x - X (site ↑i)‖ ^ 2 / 2) -/ ring
  --> ⊢ ∑ i_1 ∈ rg 8, ∑ i_2 ∈ rg 8, WW (↑i) i_1 i_2 * 2 / aa (↑i) i_1 / aa (↑i) i_2 * (3 / 2 * mu (↑i) i_1 i_2) = TT ↑i
  · unfold TT mu; congr! 2 with k a l b
    --> k : ℕ;  a : k ∈ rg 8;  l : ℕ;  b : l ∈ rg 8
    --> ⊢ WW (↑i) k l * 2 / aa (↑i) k / aa (↑i) l * (3 / 2 * (aa (↑i) k * aa (↑i) l / (aa (↑i) k + aa (↑i) l))) = WW (↑i) k l * (3 / (aa (↑i) k + aa (↑i) l))
    have := (fp F i a).2.1; have := (fp F i b).2.1; /-> this✝ : 0 < aa (↑i) k;  this : 0 < aa (↑i) l -/ field_simp
lemma prd (x : Cf) (i k) : fderiv ℝ pr x (Pi.single i (ev k))=pr x/orb i (x i)*(dor i (x i)*(x i-X (site i)) k) := by
  have h := line prs.d x (Pi.single i (ev k)) 0
  --> h : HasDerivAt (fun t => pr (x + t • Pi.single i (ev k))) ((fderiv ℝ pr (x + 0 • Pi.single i (ev k))) (Pi.single i (ev k))) 0
  rw [zero_smul,add_zero] at h
  --> h : HasDerivAt (fun t => pr (x + t • Pi.single i (ev k))) ((fderiv ℝ pr x) (Pi.single i (ev k))) 0
  refine h.unique (((orbd i (x i) k).const_mul _).congr_of_eventuallyEq (.of_forall fun t => ?_))
  --> t : ℝ
  --> ⊢ (fun t => pr (x + t • Pi.single i (ev k))) t = (fun y => pr x / orb (↑i) (x i) * orb (↑i) (x i + y • ev k)) t
  have := orbp F i (x i)
  --> this : 0 < orb (↑i) (x i)
  simp only [pr,Fin.prod_univ_succAbove _ i]; simp; /-> ⊢ orb (↑i) (x i + t • ev k) * ∏ x_1, orb (↑(i.succAbove x_1)) (x (i.succAbove x_1)) = (orb (↑i) (x i) * ∏ x_1, orb (↑(i.succAbove x_1)) (x (i.succAbove x_1))) / orb (↑i) (x i) * orb (↑i) (x i + t • ev k) -/ field_simp
lemma pt : HI volume (kin pr) (∑ i : Fin 20, TT i) := by
  refine HI.sum _ fun i _ => (marg _ (on1 F) i (f:=fun x => dor i x^2*(‖x-X (site i)‖^2/2)/orb i x^2) ((ot F i).c (fun x => by have := orbp F i x; field_simp) rfl)).c (fun x => ?_) rfl
  --> i : Fin 20;  x✝ : i ∈ Finset.univ;  x : Fin 20 → Space
  --> ⊢ dor (↑i) (x i) ^ 2 * (‖x i - X (site ↑i)‖ ^ 2 / 2) / orb (↑i) (x i) ^ 2 * ∏ j, orb (↑j) (x j) ^ 2 = ∑ k, (fderiv ℝ pr x) (Pi.single i (ev k)) ^ 2 / 2
  simp only [prd F,Finset.prod_pow,EuclideanSpace.real_norm_sq_eq,Fin.sum_univ_three,pr]; ring
lemma pw : HI volume (fun x => particles.potential x*pr x^2) (∑ i : Fin 20, (∑ j ∈ rg i, JJ i j-∑ B ∈ rg 5, ZZ B*VV i B)+nr) ∧ HI volume (fun x => pr x^2) 1 := by
  have n : HI volume (fun x => pr x^2) 1 := (marg _ (on1 F) 0 (f:=fun _ => 1) ((on1 F 0).c (by simp) rfl)).c (fun x => by rw [pr,Finset.prod_pow,one_mul]) rfl
  refine ⟨((HI.sum Finset.univ fun i _ => (HI.sum (Finset.Iio i) fun j h => pj F i j (Finset.mem_Iio.1 h).ne).sub (HI.sum (rg 5) fun B _ => (pv F i B).mul (ZZ B))).add (n.mul nr)).c (fun x => ?_) ?_,n⟩
  --> x : Cf
  --> ⊢ ∑ i, (∑ i_1 < i, 1 / ‖x i - x i_1‖ * pr x ^ 2 - ∑ i_1 ∈ rg 5, ZZ i_1 * (1 / ‖x i - X i_1‖ * pr x ^ 2)) + nr * pr x ^ 2 = particles.potential x * pr x ^ 2
  · simp only [pot,add_mul,sub_mul,Finset.sum_mul,mul_assoc]
  --> ⊢ ∑ i, (∑ i_1 < i, JJ ↑i ↑i_1 - ∑ i_1 ∈ rg 5, ZZ i_1 * VV (↑i) i_1) + nr * 1 = … + nr
  · rw [mul_one]; congr! 3 with i
    --> i : Fin 20;  a✝ : i ∈ Finset.univ  ⊢ ∑ i_1 < i, JJ ↑i ↑i_1 = ∑ j ∈ rg ↑i, JJ (↑i) j
    rw [← Nat.Iio_eq_range,← Fin.map_valEmbedding_Iio,Finset.sum_map]; /-> ⊢ ∑ i_1 < i, JJ ↑i ↑i_1 = ∑ x < i, JJ (↑i) (Fin.valEmbedding x) -/ rfl
lemma domi {V f : Cf → ℝ} (I : Integrable fun x => V x*pr x^2) (c : Continuous f) (k : HasCompactSupport f) : Integrable fun x => V x*f x^2 := by
  have d : Continuous fun x => (f x/pr x)^2 := (c.div prs.continuous fun x => (prp F x).ne').pow 2
  obtain ⟨C,h⟩ := d.bounded_above_of_compact_support (k.mono (by intro x a b; /-> x : Cf;  a : x ∈ Function.support fun x => (f x / pr x) ^ 2;  b : f x = 0  ⊢ False -/ simp [b] at a))
  --> C : ℝ;  h : ∀ (x : Cf), ‖(f x / pr x) ^ 2‖ ≤ C
  refine (I.bdd_mul d.aestronglyMeasurable (.of_forall h)).congr (.of_forall fun x => ?_)
  --> x : Cf  ⊢ (fun x => (f x / pr x) ^ 2 * (V x * pr x ^ 2)) x = (fun x => V x * f x ^ 2) x
  have := prp F x; dsimp only; /-> this : 0 < pr x  ⊢ (f x / pr x) ^ 2 * (V x * pr x ^ 2) = V x * f x ^ 2 -/ field_simp
end
lemma kinc {f} (h : Sm f) : Continuous (kin f) := by
  have := h.continuous_fderiv (by simp); unfold kin; /-> this : Continuous (fderiv ℝ f)  ⊢ Continuous fun x => ∑ i, ∑ k, (fderiv ℝ f x) (Pi.single i (ev k)) ^ 2 / 2 -/ fun_prop
lemma kinn (f x) : 0 ≤ kin f x := by unfold kin; /-> ⊢ 0 ≤ ∑ i, ∑ k, (fderiv ℝ f x) (Pi.single i (ev k)) ^ 2 / 2 -/ positivity
abbrev Pm := Equiv.Perm (Fin 20)
lemma HI.pm {f : Cf → ℝ} {a} (h : HI volume f a) (p : Pm) : HI volume (fun x : Cf => f (x ∘ p)) a := by
  have m := (volume_measurePreserving_piCongrLeft (fun _ => Space) p).symm
  --> m : MeasurePreserving (⇑(MeasurableEquiv.piCongrLeft (fun x => Space) p).symm) volume volume
  exact ⟨(m.integrable_comp_emb (MeasurableEquiv.measurableEmbedding _)).2 h.i,(m.integral_comp' f).trans h.e⟩
lemma symz [ft : Fintype Pm] {f V : Cf → ℝ} {t v} (s : Sm f) (p : ∀ x, 0 < f x) (HV : ∀ (q : Pm) x, V (x ∘ q)=V x) (T : HI volume (kin f) t) (W : HI volume (fun x => V x*f x^2) v) (N : HI volume (fun x => f x^2) 1) : ∃ g n, 0 < n ∧ Sm g ∧ (∀ (q : Pm) x, g (x ∘ q)=g x) ∧ HI volume (fun x => g x^2) n ∧ HI volume (fun x => V x*g x^2) (n*v) ∧ Integrable (kin g) ∧ ∫ x, kin g x ≤ n*t := by
  let S (x : Cf) := ∑ q : Pm, f (x ∘ q)^2
  have P x : 0<S x := Finset.sum_pos (fun _ _ => pow_pos (p _) 2) Finset.univ_nonempty
  have sg : Sm fun x => √(S x) := ContDiff.sqrt (ContDiff.sum fun q _ => (s.comp (contDiff_pi.2 fun i => contDiff_apply ℝ Space (q i))).pow 2) fun x => (P x).ne'
  have le x : kin (fun x => √(S x)) x ≤ ∑ q : Pm, kin f (x ∘ q) := by
    have e (q : Pm) : kin f (x ∘ q)=∑ i, ∑ k, fderiv ℝ f (x ∘ q) (Pi.single (q.symm i) (ev k))^2/2 := (Equiv.sum_comp q.symm _).symm
    simp only [e]; rw [Finset.sum_comm]; refine Finset.sum_le_sum fun i _ => ?_
    --> i : Fin 20;  x✝ : i ∈ Finset.univ
    --> ⊢ ∑ k, (fderiv ℝ (fun x => √(S x)) x) (Pi.single i (ev k)) ^ 2 / 2 ≤ ∑ x_1, ∑ k, (fderiv ℝ f (x ∘ ⇑x_1)) (Pi.single ((Equiv.symm x_1) i) (ev k)) ^ 2 / 2
    rw [Finset.sum_comm]; refine Finset.sum_le_sum fun k _ => ?_
    --> k : Fin 3;  x✝ : k ∈ Finset.univ  ⊢ … ≤ ∑ x_1, …
    have d : HasDerivAt (fun t : ℝ => S (x+t•(Pi.single i (ev k):Cf))) (2*∑ q : Pm, f (x ∘ q)*fderiv ℝ f (x ∘ q) (Pi.single (q.symm i) (ev k))) 0 := by
      rw [Finset.mul_sum]
      --> ⊢ HasDerivAt … (∑ i_1, 2 * (f (x ∘ ⇑i_1) * (fderiv ℝ f (x ∘ ⇑i_1)) (Pi.single ((Equiv.symm i_1) i) (ev k)))) 0
      refine HasDerivAt.fun_sum fun q _ => (((line s.d (x ∘ q) (Pi.single (q.symm i) (ev k)) 0).fun_pow 2).congr_deriv (by simp [mul_assoc])).congr_of_eventuallyEq (.of_forall fun t => ?_)
      --> T : HI volume (kin f) t✝;  q : Pm;  x✝ : q ∈ Finset.univ
      --> ⊢ (fun t => f ((x + t • Pi.single i (ev k)) ∘ ⇑q) ^ 2) t = (fun i_1 => f (x ∘ ⇑q + i_1 • Pi.single ((Equiv.symm q) i) (ev k)) ^ 2) t
      dsimp only; congr 2; funext j; /-> j : Fin 20  ⊢ ((x + t • Pi.single i (ev k)) ∘ ⇑q) j = (x ∘ ⇑q + t • Pi.single ((Equiv.symm q) i) (ev k)) j -/ simp [Pi.single_apply,Equiv.eq_symm_apply]
    have u := (line sg.d x _ 0).unique (d.sqrt (P _).ne')
    --> u : (fderiv ℝ (fun x => √(S x)) (x + 0 • Pi.single i (ev k))) (Pi.single i (ev k)) = (2 * ∑ q, f (x ∘ ⇑q) * (fderiv ℝ f (x ∘ ⇑q)) (Pi.single ((Equiv.symm q) i) (ev k))) / (2 * √(S (x + 0 • Pi.single i (ev k))))
    rw [zero_smul,add_zero,mul_div_mul_left _ _ two_ne_zero] at u
    --> u : (fderiv ℝ (fun x => √(S x)) x) (Pi.single i (ev k)) = (∑ q, …) / √(S x)
    rw [u,← Finset.sum_div,div_pow,sq_sqrt (P x).le,div_le_div_iff_of_pos_right two_pos,div_le_iff₀' (P x)]
    --> ⊢ (∑ q, f (x ∘ ⇑q) * (fderiv ℝ f (x ∘ ⇑q)) (Pi.single ((Equiv.symm q) i) (ev k))) ^ 2 ≤ S x * ∑ i_1, (fderiv ℝ f (x ∘ ⇑i_1)) (Pi.single ((Equiv.symm i_1) i) (ev k)) ^ 2
    exact Finset.sum_mul_sq_le_sq_mul_sq _ _ _
  have TS := HI.sum Finset.univ fun q _ => T.pm q
  --> TS : HI volume (fun x => ∑ i, kin f (x ∘ ⇑i)) (∑ i, t)
  have I := TS.i.mono' (kinc sg).aestronglyMeasurable (.of_forall fun x => by rw [norm_of_nonneg (kinn _ _)]; /-> x : Cf  ⊢ kin (fun x => √(S x)) x ≤ ∑ i, kin f (x ∘ ⇑i) -/ exact le x)
  --> I : Integrable (kin fun x => √(S x)) volume
  refine ⟨_,((Finset.univ : Finset Pm).card:ℝ),Nat.cast_pos.2 Finset.univ_nonempty.card_pos,sg,fun q x => congrArg Real.sqrt (Equiv.sum_comp (Equiv.mulLeft q) (fun q : Pm => f (x ∘ q)^2)),(HI.sum Finset.univ fun q _ => N.pm q).c (fun x => (sq_sqrt (P x).le).symm) (by simp),(HI.sum Finset.univ fun q _ => W.pm q).c (fun x => ?_) (by simp),I,(integral_mono I TS.i le).trans (by rw [TS.e]; /-> ⊢ ∑ i, t ≤ ↑Finset.univ.card * t -/ simp)⟩
  --> x : Cf  ⊢ ∑ i, V (x ∘ ⇑i) * f (x ∘ ⇑i) ^ 2 = V x * √(S x) ^ 2
  rw [sq_sqrt (P x).le]; /-> ⊢ ∑ i, V (x ∘ ⇑i) * f (x ∘ ⇑i) ^ 2 = V x * S x -/ simp only [HV,S,Finset.mul_sum]
lemma half (f : Fin 20 → Fin 20 → ℝ) (h : ∀ i j, f i j=f j i) : ∑ i, ∑ j, f i j=2*∑ i, ∑ j ∈ Finset.Iio i, f i j+∑ i, f i i := …  -- left out, as it's much like another proof
lemma pots (q : Pm) (x : Cf) : particles.potential (x ∘ q)=particles.potential x := by
  have h (x : Cf) := half (fun i j => 1/‖x i-x j‖) fun i j => by rw [norm_sub_rev]
  --> h : ∀ (x : Cf), ∑ i, ∑ j, 1 / ‖x i - x j‖ = 2 * ∑ i, ∑ j < i, 1 / ‖x i - x j‖ + ∑ i, 1 / ‖x i - x i‖
  have a := h x; have b := h (x ∘ q)
  --> a : ∑ i, ∑ j, 1 / ‖x i - x j‖ = 2 * ∑ i, ∑ j < i, 1 / ‖x i - x j‖ + ∑ i, 1 / ‖x i - x i‖
  --> b : ∑ i, ∑ j, 1 / ‖(x ∘ ⇑q) i - (x ∘ ⇑q) j‖ = 2 * ∑ i, ∑ j < i, 1 / ‖(x ∘ ⇑q) i - (x ∘ ⇑q) j‖ + ∑ i, 1 / ‖(x ∘ ⇑q) i - (x ∘ ⇑q) i‖
  have c : ∑ i, ∑ j, 1/‖x (q i)-x (q j)‖=∑ i, ∑ j, 1/‖x i-x j‖ := Fintype.sum_equiv q _ _ fun i => Fintype.sum_equiv q _ _ fun j => rfl
  have d := Equiv.sum_comp q fun i => ∑ B ∈ rg 5, ZZ B*(1/‖x i-X B‖)
  --> d : ∑ i, ∑ B ∈ rg 5, ZZ B * (1 / ‖x (q i) - X B‖) = ∑ i, ∑ B ∈ rg 5, ZZ B * (1 / ‖x i - X B‖)
  simp only [pot,Finset.sum_sub_distrib,Function.comp,sub_self] at a b ⊢; /-> a : ∑ i, ∑ j, 1 / ‖x i - x j‖ = 2 * ∑ i, ∑ j < i, 1 / ‖x i - x j‖ + ∑ x, 1 / ‖0‖;  b : ∑ x_1, ∑ x_2, 1 / ‖x (q x_1) - x (q x_2)‖ = 2 * ∑ x_1, ∑ x_2 < x_1, 1 / ‖x (q x_1) - x (q x_2)‖ + ∑ x, 1 / ‖0‖  ⊢ ∑ x_1, ∑ x_2 < x_1, 1 / ‖x (q x_1) - x (q x_2)‖ - ∑ x_1, ∑ x_2 ∈ rg 5, ZZ x_2 * (1 / ‖x (q x_1) - X x_2‖) + nr = ∑ x_1, ∑ j < x_1, 1 / ‖x x_1 - x j‖ - ∑ x_1, ∑ B ∈ rg 5, ZZ B * (1 / ‖x x_1 - X B‖) + nr -/ linarith
lemma kinm {f g} (a : Sm f) (b : Sm g) (x) : kin (fun x => f x*g x) x=∑ i, ∑ k, (f x*fderiv ℝ g x (Pi.single i (ev k))+g x*fderiv ℝ f x (Pi.single i (ev k)))^2/2 := by
  unfold kin; rw [fderiv_fun_mul (a.d x) (b.d x)]; /-> ⊢ ∑ i, ∑ k, (f x • fderiv ℝ g x + g x • fderiv ℝ f x) (Pi.single i (ev k)) ^ 2 / 2 = … -/ rfl
open Filter Topology in
lemma cut {g n v U} (p : 0 < n) (s : Sm g) (y : ∀ (q : Pm) x, g (x ∘ q)=g x) (N : HI volume (fun x => g x^2) n) (W : HI volume (fun x => particles.potential x*g x^2) v) (I : Integrable (kin g)) (L : (∫ x, kin g x)+v < n*U) : ∃ f, particles.IsState f ∧ particles.energy f<U := by
  obtain ⟨c,cs,ck,c0,cy⟩ : ∃ c, Sm c ∧ HasCompactSupport c ∧ c 0=1 ∧ ∀ (q : Pm) x, c (x ∘ q)=c x := by
    let b : ContDiffBump (0:Space) := ⟨1,2,one_pos,one_lt_two⟩
    refine ⟨fun x => ∏ i, b (x i),contDiff_prod fun i _ => b.contDiff.comp (contDiff_apply ℝ Space i),.intro (isCompact_univ_pi fun _ => b.hasCompactSupport) fun x h => ?_,Finset.prod_eq_one fun _ _ => b.one_of_mem_closedBall (by simp [b]),fun q x => Equiv.prod_comp q fun i => b (x i)⟩
    --> x : Cf;  h : x ∉ univ.pi fun x => tsupport ↑b  ⊢ ∏ i, ↑b (x i) = 0
    by_contra k; /-> k : ¬∏ i, ↑b (x i) = 0  ⊢ False -/ exact h fun i _ => subset_tsupport _ (Finset.prod_ne_zero_iff.1 k i (by simp))
  have c1 := cs.continuous; have c2 := cs.continuous_fderiv (by simp); have g1 := s.continuous
  --> c1 : Continuous c;  c2 : Continuous (fderiv ℝ c);  g1 : Continuous g
  obtain ⟨A,hA⟩ := c1.bounded_above_of_compact_support ck
  --> A : ℝ;  hA : ∀ (x : Cf), ‖c x‖ ≤ A
  replace hA x : c x^2 ≤ A^2 := sq_le_sq.2 ((hA x).trans (le_abs_self _))
  obtain ⟨B,hB⟩ := (kinc cs).bounded_above_of_compact_support ((ck.fderiv ℝ).mono (by intro x a b; /-> x : Cf;  a : x ∈ Function.support (kin c);  b : fderiv ℝ c x = 0  ⊢ False -/ simp [kin,b] at a))
  --> B : ℝ;  hB : ∀ (x : Cf), ‖kin c x‖ ≤ B
  have st (t : ℝ) : Sm fun x => c (t•x) := cs.comp (contDiff_const_smul t)
  let f (t : ℝ) (x : Cf) := c (t•x)*g x
  have sf t : Sm (f t) := (st t).mul s
  have e t x : kin (f t) x=∑ i, ∑ k, (c (t•x)*fderiv ℝ g x (Pi.single i (ev k))+g x*(t*fderiv ℝ c (t•x) (Pi.single i (ev k))))^2/2 := by
    rw [kinm (st t) s,fderiv_comp_smul]; /-> ⊢ ∑ i, ∑ k, (… + g x * (t • fderiv ℝ c (t • x)) (Pi.single i (ev k))) ^ 2 / 2 = ∑ i, ∑ k, (c (t • x) * (fderiv ℝ g x) (Pi.single i (ev k)) + …) ^ 2 / 2 -/ rfl
  have w (u : Cf → ℝ) (h : Integrable u) : (∀ t : ℝ, Integrable fun x => c (t•x)^2*u x) ∧ Continuous fun t : ℝ => ∫ x, c (t•x)^2*u x := by
    have j (t : ℝ) : Integrable fun x => c (t•x)^2*u x := h.bdd_mul (c:=A^2) (Continuous.aestronglyMeasurable (by fun_prop)) (.of_forall fun x => by simpa using hA _)
    exact ⟨j,continuous_of_dominated (fun t => (j t).1) (fun t => .of_forall fun x => by rw [norm_mul,norm_of_nonneg (sq_nonneg _)]; exact mul_le_mul_of_nonneg_right (hA _) (norm_nonneg _)) (h.norm.const_mul (A^2)) (.of_forall fun x => by fun_prop)⟩
  have J := (I.const_mul (2*A^2)).fun_add (N.i.const_mul (2*1*B))
  --> J : Integrable (fun i => 2 * A ^ 2 * kin g i + 2 * 1 * B * g i ^ 2) volume
  have bd : ∀ᶠ t in 𝓝 (0:ℝ), ∀ᵐ x, ‖kin (f t) x‖ ≤ 2*A^2*kin g x+2*1*B*g x^2 := by
    filter_upwards [Ioo_mem_nhds (neg_one_lt_zero) one_pos] with t ht
    --> t : ℝ;  ht : t ∈ Ioo (-1) 1
    refine .of_forall fun x => ?_
    --> x : Cf
    have := kinn g x; have := kinn c (t•x)
    --> this✝ : 0 ≤ kin g x;  this : 0 ≤ kin c (t • x)
    rw [norm_of_nonneg (kinn _ _),e]
    --> ⊢ ∑ i, ∑ k, (c (t • x) * (fderiv ℝ g x) (Pi.single i (ev k)) + g x * (t * (fderiv ℝ c (t • x)) (Pi.single i (ev k)))) ^ 2 / 2 ≤ …
    trans 2*c (t•x)^2*kin g x+2*t^2*kin c (t•x)*g x^2
    --> ⊢ … ≤ 2 * c (t • x) ^ 2 * kin g x + 2 * t ^ 2 * kin c (t • x) * g x ^ 2
    · simp only [kin,Finset.mul_sum,Finset.sum_mul,← Finset.sum_add_distrib]
      --> ⊢ … ≤ ∑ x_1, ∑ x_2, (2 * c (t • x) ^ 2 * ((fderiv ℝ g x) (Pi.single x_1 (ev x_2)) ^ 2 / 2) + 2 * t ^ 2 * ((fderiv ℝ c (t • x)) (Pi.single x_1 (ev x_2)) ^ 2 / 2) * g x ^ 2)
      gcongr 2 with i _ k _
      --> i : Fin 20;  a✝¹ : i ∈ Finset.univ;  k : Fin 3;  a✝ : k ∈ Finset.univ
      --> ⊢ … ≤ 2 * c (t • x) ^ 2 * ((fderiv ℝ g x) (Pi.single i (ev k)) ^ 2 / 2) + 2 * t ^ 2 * ((fderiv ℝ c (t • x)) (Pi.single i (ev k)) ^ 2 / 2) * g x ^ 2
      nlinarith only [sq_nonneg (c (t•x)*fderiv ℝ g x (Pi.single i (ev k))-g x*(t*fderiv ℝ c (t•x) (Pi.single i (ev k))))]
    --> ⊢ 2 * c (t • x) ^ 2 * kin g x + 2 * t ^ 2 * kin c (t • x) * g x ^ 2 ≤ 2 * A ^ 2 * kin g x + 2 * 1 * B * g x ^ 2
    · gcongr 2*?_*_+2*?_*?_*_
      --> ⊢ c (t • x) ^ 2 ≤ A ^ 2
      exacts [hA _,by nlinarith [ht.1,ht.2],(le_abs_self _).trans (hB _)]
  have T : ContinuousAt (fun t => ∫ x, kin (f t) x) 0 := continuousAt_of_dominated (.of_forall fun t => (kinc (sf t)).aestronglyMeasurable) bd J (.of_forall fun x => by simp only [e]; /-> x : Cf  ⊢ ContinuousAt (fun x_1 => ∑ i, ∑ k, (c (x_1 • x) * (fderiv ℝ g x) (Pi.single i (ev k)) + g x * (x_1 * (fderiv ℝ c (x_1 • x)) (Pi.single i (ev k)))) ^ 2 / 2) 0 -/ exact Continuous.continuousAt (by fun_prop))
  have n1 := (w _ N.i).2.continuousAt (x:=0)
  --> n1 : ContinuousAt (fun t => ∫ (x : Cf), c (t • x) ^ 2 * g x ^ 2) 0
  have E1 := (continuousAt_const (y:=(0:ℝ))).eventually_lt n1 (by simpa [c0,N.e])
  --> E1 : ∀ᶠ (x : ℝ) in 𝓝 0, 0 < ∫ (x_1 : Cf), c (x • x_1) ^ 2 * g x_1 ^ 2
  have E2 := (T.add (w _ W.i).2.continuousAt).eventually_lt (n1.mul_const U) (by simpa [f,c0,N.e,W.e])
  --> E2 : ∀ᶠ (x : ℝ) in 𝓝 0, ((fun t => ∫ (x : Cf), kin (f t) x) + fun t => ∫ (x : Cf), c (t • x) ^ 2 * (particles.potential x * g x ^ 2)) x < (∫ (x_1 : Cf), c (x • x_1) ^ 2 * g x_1 ^ 2) * U
  obtain ⟨t,⟨a,b,d⟩,t0⟩ := (((E1.and (E2.and bd)).filter_mono (nhdsWithin_le_nhds (s:={0}ᶜ))).and self_mem_nhdsWithin).exists
  --> t : ℝ;  t0 : t ∉ {0};  a : 0 < ∫ (x : Cf), c (t • x) ^ 2 * g x ^ 2
  --> b : ((fun t => ∫ (x : Cf), kin (f t) x) + fun t => ∫ (x : Cf), c (t • x) ^ 2 * (particles.potential x * g x ^ 2)) t < (∫ (x : Cf), c (t • x) ^ 2 * g x ^ 2) * U
  --> d : ∀ᵐ (x : Cf), ‖kin (f t) x‖ ≤ 2 * A ^ 2 * kin g x + 2 * 1 * B * g x ^ 2
  set m := ∫ x, c (t•x)^2*g x^2 with hm
  have z : (√m)⁻¹^2=m⁻¹ := by rw [inv_pow,sq_sqrt a.le]
  refine ⟨fun x => (√m)⁻¹*f t x,⟨contDiff_const.mul (sf t),((ck.comp_smul t0).mul_right (f':=g)).mul_left,fun i j _ _ x => ?_,?_⟩,?_⟩
  --> i j : Fin 20;  x✝¹ : i ≠ j
  --> x✝ : ![0, 0, 0, 0, 0, 0, 0, 0, 0, 0, 0, 0, 0, 0, 0, 0, 0, 0, 0, 0] i = ![0, 0, 0, 0, 0, 0, 0, 0, 0, 0, 0, 0, 0, 0, 0, 0, 0, 0, 0, 0] j
  --> x : Fin 20 → Space
  --> ⊢ (fun x => (√m)⁻¹ * f t x) (x ∘ ⇑(Equiv.swap i j)) = if ![0, 0, 0, 0, 0, 0, 0, 0, 0, 0, 0, 0, 0, 0, 0, 0, 0, 0, 0, 0] i ∈ [0] then (fun x => (√m)⁻¹ * f t x) x else -(fun x => (√m)⁻¹ * f t x) x
  · rw [if_pos (by clear * -; revert i; /-> ⊢ ∀ (i : Fin 20), ![0, 0, 0, 0, 0, 0, 0, 0, 0, 0, 0, 0, 0, 0, 0, 0, 0, 0, 0, 0] i ∈ [0] -/ decide)]
    --> ⊢ (fun x => (√m)⁻¹ * f t x) (x ∘ ⇑(Equiv.swap i j)) = (fun x => (√m)⁻¹ * f t x) x
    simp only [f,y]; rw [← cy (Equiv.swap i j) (t•x)]; /-> ⊢ (√m)⁻¹ * (c (t • x ∘ ⇑(Equiv.swap i j)) * g x) = (√m)⁻¹ * (c ((t • x) ∘ ⇑(Equiv.swap i j)) * g x) -/ rfl
  --> ⊢ ∫ (x : Fin 20 → Space), (fun x => (√m)⁻¹ * f t x) x ^ 2 = 1
  · simp only [f,mul_pow,z,integral_const_mul]; /-> ⊢ m⁻¹ * ∫ (a : Fin 20 → Space), c (t • a) ^ 2 * g a ^ 2 = 1 -/ exact inv_mul_cancel₀ a.ne'
  --> ⊢ (particles.energy fun x => (√m)⁻¹ * f t x) < U
  · refine lt_of_eq_of_lt ?_ ((inv_mul_lt_iff₀ a).2 b)
    --> ⊢ … = m⁻¹ * ((fun t => ∫ (x : Cf), kin (f t) x) + fun t => ∫ (x : Cf), c (t • x) ^ 2 * (particles.potential x * g x ^ 2)) t
    rw [ene,Pi.add_apply,← integral_add (J.mono' (kinc (sf t)).aestronglyMeasurable d) ((w _ W.i).1 t),← integral_const_mul]
    --> ⊢ ∫ (x : Cf), kin (fun x => (√m)⁻¹ * f t x) x + particles.potential x * ((√m)⁻¹ * f t x) ^ 2 = ∫ (a : Cf), m⁻¹ * (kin (f t) a + c (t • a) ^ 2 * (particles.potential a * g a ^ 2))
    refine integral_congr_ae (.of_forall fun x => ?_)
    --> x : Cf  ⊢ (fun x => …) x = (fun a => …) x
    dsimp only
    --> ⊢ … = m⁻¹ * (kin (f t) x + c (t • x) ^ 2 * (particles.potential x * g x ^ 2))
    rw [kinm contDiff_const (sf t)]
    --> ⊢ ∑ i, ∑ k, ((√m)⁻¹ * (fderiv ℝ (f t) x) (Pi.single i (ev k)) + f t x * (fderiv ℝ (fun x => (√m)⁻¹) x) (Pi.single i (ev k))) ^ 2 / 2 + … = …
    simp only [fderiv_const_apply,ContinuousLinearMap.zero_apply,mul_zero,add_zero,mul_pow,z,mul_div_assoc,← Finset.mul_sum,kin,f]; /-> ⊢ m⁻¹ * ∑ i, ∑ i_1, (fderiv ℝ (fun x => c (t • x) * g x) x) (Pi.single i (ev i_1)) ^ 2 / 2 + particles.potential x * (m⁻¹ * (c (t • x) ^ 2 * g x ^ 2)) = m⁻¹ * (∑ x_1, ∑ x_2, (fderiv ℝ (fun x => c (t • x) * g x) x) (Pi.single x_1 (ev x_2)) ^ 2 / 2 + …) -/ ring
lemma upper (F : Facts) {U} (h : ∑ i ∈ rg 20, TT i+(∑ i ∈ rg 20, (∑ j ∈ rg i, JJ i j-∑ B ∈ rg 5, ZZ B*VV i B)+nr)<U) : ∃ f, particles.IsState f ∧ particles.energy f<U := by
  obtain ⟨g,n,p,s,y,N,W,I,L⟩ := symz prs (prp F) pots (pt F) (pw F).1 (pw F).2
  --> g : Cf → ℝ;  n : ℝ;  p : 0 < n;  s : Sm g;  y : ∀ (q : Pm) (x : Fin 20 → Space), g (x ∘ ⇑q) = g x
  --> N : HI volume (fun x => g x ^ 2) n
  --> W : HI volume (fun x => particles.potential x * g x ^ 2) (n * (∑ i, (∑ j ∈ rg ↑i, JJ (↑i) j - ∑ B ∈ rg 5, ZZ B * VV (↑i) B) + nr))
  --> I : Integrable (kin g) volume;  L : ∫ (x : Cf), kin g x ≤ n * ∑ i, TT ↑i
  rw [Finset.sum_range (n:=20),Finset.sum_range (n:=20)] at h
  --> h : ∑ i, TT ↑i + (∑ i, (∑ j ∈ rg ↑i, JJ (↑i) j - ∑ B ∈ rg 5, ZZ B * VV (↑i) B) + nr) < U
  exact cut p s y N W I (by nlinarith only [L,mul_lt_mul_of_pos_left h p])
def UU (s : ℝ) (x : Space) := ∑ B ∈ rg 5, ph B s ‖x-X B‖-KK (s+s) 0/2-ee
lemma exS (n m : ℕ) : ∃ S : Finset (ℕ × ℕ), ∀ p, p ∈ S ↔ p.1 < n ∧ p.2 < m := ⟨rg n ×ˢ rg m,by simp⟩
def SS := (exS 5 5600).choose
lemma SSm (p) : p ∈ SS ↔ p.1<5 ∧ p.2<5600 := (exS 5 5600).choose_spec p
lemma SSn : SS.Nonempty := ⟨(0,0),by simp [SSm]⟩
def PP (x : Space) := SS.sup' SSn fun p => UU (ss p.1 p.2) x
lemma PPc : Continuous PP := by
  unfold PP; /-> ⊢ Continuous fun x => SS.sup' SSn fun p => UU (ss p.1 p.2) x -/ exact Continuous.finset_sup'_apply _ fun p _ => by unfold UU ph; /-> p : ℕ × ℕ;  x✝ : p ∈ SS  ⊢ Continuous fun x => ∑ B ∈ rg 5, ∑ l ∈ rg 3, qq B l * KK (ss p.1 p.2 + ww B l) ‖x - X B‖ - KK (ss p.1 p.2 + ss p.1 p.2) 0 / 2 - ee -/ fun_prop
def VE (x : Space) := PP x-∑ B ∈ rg 5, ZZ B*(1/‖x-X B‖)
lemma VEl {A k} (a : A<5) (b : k<5600) (x) (c : ℕ → ℝ) (h : ∀ B<5, c B ≤ ph B (ss A k) ‖x-X B‖-ZZ B/‖x-X B‖) : ∑ B ∈ rg 5, c B-KK (ss A k+ss A k) 0/2-ee ≤ VE x := by
  have u : UU (ss A k) x ≤ PP x := by
    unfold PP; /-> ⊢ UU (ss A k) x ≤ SS.sup' SSn fun p => UU (ss p.1 p.2) x -/ exact (Finset.le_sup'_iff _).2 ⟨(A,k),by simp [SSm,a,b],le_rfl⟩
  have v := Finset.sum_le_sum fun B b => h B (Finset.mem_range.1 b)
  --> v : ∑ i ∈ rg 5, c i ≤ ∑ i ∈ rg 5, (ph i (ss A k) ‖x - X i‖ - ZZ i / ‖x - X i‖)
  simp only [UU,VE,mul_one_div,Finset.sum_sub_distrib] at *; /-> u : ∑ B ∈ rg 5, ph B (ss A k) ‖x - X B‖ - KK (ss A k + ss A k) 0 / 2 - ee ≤ PP x;  v : ∑ i ∈ rg 5, c i ≤ ∑ x_1 ∈ rg 5, ph x_1 (ss A k) ‖x - X x_1‖ - ∑ x_1 ∈ rg 5, ZZ x_1 / ‖x - X x_1‖  ⊢ ∑ B ∈ rg 5, c B - KK (ss A k + ss A k) 0 / 2 - ee ≤ PP x - ∑ x_1 ∈ rg 5, ZZ x_1 / ‖x - X x_1‖ -/ linarith
lemma loc (f : ℕ → ℝ) (r) (n) (a : f 0 ≤ r) (b : r ≤ f (n+1)) : ∃ k < n+1, f k ≤ r ∧ r ≤ f (k+1) := by
  induction n with
  | zero => exact ⟨0,by simp,a,b⟩
  | succ n ih =>
    rcases le_total r (f (n+1)) with h|h
    · obtain ⟨k,c,d⟩ := ih h; exact ⟨k,by omega,d⟩
    · exact ⟨n+1,by omega,h,b⟩
lemma Zn (B) : 0 ≤ ZZ B := Nat.cast_nonneg _
lemma tri (A B x) : dd A B ≤ ‖x-X A‖+‖x-X B‖ := by
  rw [← Xd,norm_sub_rev x]; /-> ⊢ ‖X A - X B‖ ≤ ‖X A - x‖ + ‖x - X B‖ -/ exact norm_sub_le_norm_sub_add_norm_sub _ _ _
section
variable (F : Facts)
include F
lemma phm {B s a b} (h : B<5) (p : 0 < s) (u : 0 ≤ a) (v : a ≤ b) : ph B s b ≤ ph B s a := Finset.sum_le_sum fun l k => by
  --> ⊢ qq B l * KK (s + ww B l) b ≤ qq B l * KK (s + ww B l) a
  have z := F.1 B h l (Finset.mem_range.1 k)
  --> z : 0 < qq B l ∧ 0 < ww B l
  exact mul_le_mul_of_nonneg_left (Km (add_pos p z.2) u v) z.1.le
lemma shell {A k r x} (a : A<5) (b : k<5600) (e : ‖x-X A‖=r) (p : 0 < r) (l : rr A k ≤ r) (u : r ≤ rr A (k+1)) (n : ∀ B<5, r-RR A ≤ ‖x-X B‖-RR B) : 0 ≤ (VE x+3/2*mm A k-max (gg A k^2) (gg A (k+1)^2)/2)*r+gg A k-mm A k*rr A k := by
  obtain ⟨s,-,lt,r1,r2,c,-⟩ := F.2.2.2.2.1 A a k b
  --> s : 0 < ss A k;  lt : rr A k < rr A (k + 1);  r1 : 0 ≤ res A k (rr A k)
  --> r2 : 0 ≤ res A k (rr A (k + 1));  c : cc A k A ≤ ph A (ss A k) (rr A (k + 1))
  have v := VEl a b x (fun B => cc A k B-if A=B then ZZ A/r else 0) (fun B hB => by
    --> B : ℕ;  hB : B < 5
    --> ⊢ (cc A k B - if A = B then ZZ A / r else 0) ≤ ph B (ss A k) ‖x - X B‖ - ZZ B / ‖x - X B‖
    split_ifs with h
    --> h : A = B  ⊢ cc A k B - ZZ A / r ≤ ph B (ss A k) ‖x - X B‖ - ZZ B / ‖x - X B‖
    · subst h; rw [e]; /-> hB : A < 5  ⊢ cc A k A - ZZ A / r ≤ ph A (ss A k) r - ZZ A / r -/ linarith [phm F a s p.le u]
    --> h : ¬A = B  ⊢ cc A k B - 0 ≤ ph B (ss A k) ‖x - X B‖ - ZZ B / ‖x - X B‖
    have t := tri A B x
    --> t : dd A B ≤ ‖x - X A‖ + ‖x - X B‖
    have t2 := norm_sub_le_norm_sub_add_norm_sub x (X A) (X B)
    --> t2 : ‖x - X B‖ ≤ ‖x - X A‖ + ‖X A - X B‖
    rw [Xd] at t2
    --> t2 : ‖x - X B‖ ≤ ‖x - X A‖ + dd A B
    obtain ⟨e1,e2,e3,e4⟩ := (F.2.2.2.2.2.2.2.2.2.2.1 A a k b B hB).resolve_left h
    --> e1 : cc A k B = cc A (20 * (k / 20)) B;  e2 : ss A k = ss A (20 * (k / 20))
    --> e3 : rr A (20 * (k / 20)) ≤ rr A k;  e4 : rr A (k + 1) ≤ rr A (20 * (k / 20) + 20)
    obtain ⟨j,j1,j2,j3⟩ := loc (grid A (k/20) B) ‖x-X B‖ 599 (by simp only [grid,Nat.cast_zero,mul_zero,zero_div,add_zero]; apply max_le <;> linarith [n B hB]) (by norm_num [grid]; /-> ⊢ ‖x - X B‖ ≤ dd A B + rr A (20 * (k / 20) + 20) -/ linarith)
    --> j : ℕ;  j1 : j < 599 + 1;  j2 : grid A (k / 20) B j ≤ ‖x - X B‖
    --> j3 : ‖x - X B‖ ≤ grid A (k / 20) B (j + 1)
    obtain ⟨g,w⟩ := (F.2.2.2.2.2.2.1 A a (k/20) (by omega) B hB).resolve_left h j j1
    --> g : 0 < grid A (k / 20) B j
    --> w : cc A (20 * (k / 20)) B ≤ ph B (ss A (20 * (k / 20))) (grid A (k / 20) B (j + 1)) - ZZ B / grid A (k / 20) B j
    rw [← e2] at w
    --> w : cc A (20 * (k / 20)) B ≤ ph B (ss A k) (grid A (k / 20) B (j + 1)) - ZZ B / grid A (k / 20) B j
    linarith [phm F hB s (norm_nonneg _) j3,div_le_div_of_nonneg_left (Zn B) g j2])
  --> v : ∑ B ∈ rg 5, (cc A k B - if A = B then ZZ A / r else 0) - KK (ss A k + ss A k) 0 / 2 - ee ≤ VE x
  simp only [Finset.sum_sub_distrib,Finset.sum_ite_eq,Finset.mem_range,a,if_true] at v
  --> v : ∑ x ∈ rg 5, cc A k x - ZZ A / r - KK (ss A k + ss A k) 0 / 2 - ee ≤ VE x
  have z : 0 ≤ res A k r := by
    refine nonneg_of_mul_nonneg_left ((add_nonneg (mul_nonneg r1 (sub_nonneg.2 u)) (mul_nonneg r2 (sub_nonneg.2 l))).trans_eq ?_) (sub_pos.2 lt)
    --> ⊢ res A k (rr A k) * (rr A (k + 1) - r) + res A k (rr A (k + 1)) * (r - rr A k) = res A k r * (rr A (k + 1) - rr A k)
    unfold res; ring
  unfold res at z
  --> z : 0 ≤ (∑ B ∈ rg 5, cc A k B - KK (ss A k + ss A k) 0 / 2 - ee + 3 / 2 * mm A k - max (gg A k ^ 2) (gg A (k + 1) ^ 2) / 2) * r + (gg A k - mm A k * rr A k - ZZ A)
  nlinarith only [z,mul_le_mul_of_nonneg_right v p.le,div_mul_cancel₀ (ZZ A) p.ne']
lemma outer (x) (h : ∀ A<5, RR A<‖x-X A‖) : 0 ≤ VE x := by
  obtain ⟨A,a,n⟩ := (rg 5).exists_min_image (fun A => ‖x-X A‖-RR A) (by simp)
  --> A : ℕ;  a : A ∈ rg 5;  n : ∀ x' ∈ rg 5, ‖x - X A‖ - RR A ≤ ‖x - X x'‖ - RR x'
  simp only [Finset.mem_range] at a n
  --> a : A < 5;  n : ∀ x' < 5, ‖x - X A‖ - RR A ≤ ‖x - X x'‖ - RR x'
  obtain ⟨z,p,L⟩ := F.2.1 A a
  --> z : rr A 0 = 0;  p : 0 < RR A;  L : 150 < rr A 5600 - RR A
  rcases le_total ‖x-X A‖ (rr A 5600) with c|c
  --> c : ‖x - X A‖ ≤ rr A 5600
  · obtain ⟨k,b,l,u⟩ := loc (rr A) _ 5599 (by rw [z]; exact norm_nonneg _) c
    --> k : ℕ;  b : k < 5599 + 1;  l : rr A k ≤ ‖x - X A‖;  u : ‖x - X A‖ ≤ rr A (k + 1)
    have K := (F.2.2.2.2.1 A a k b).2.2.2.2.2.2.resolve_right (by linarith [h A a])
    --> K : 5000 ≤ k
    have q := p.trans (h A a)
    --> q : 0 < ‖x - X A‖
    have s := shell F a b rfl q l u n
    --> s : 0 ≤ (VE x + 3 / 2 * mm A k - max (gg A k ^ 2) (gg A (k + 1) ^ 2) / 2) * ‖x - X A‖ + gg A k - mm A k * rr A k
    have g1 := (F.2.2.2.1 A a k (by omega)).resolve_left (by omega)
    --> g1 : gg A k = 0
    have g2 := (F.2.2.2.1 A a (k+1) (by omega)).resolve_left (by omega)
    --> g2 : gg A (k + 1) = 0
    exact nonneg_of_mul_nonneg_left (by simpa [mm,g1,g2] using s) q
  --> c : rr A 5600 ≤ ‖x - X A‖
  · have s := (F.2.2.2.2.1 0 (by omega) 5599 (by omega)).1
    --> s : 0 < ss 0 5599
    have v := VEl (A:=0) (k:=5599) (by omega) (by omega) x (fun B => -(ZZ B/150)) fun B b => by
      --> B : ℕ;  b : B < 5  ⊢ -(ZZ B / 150) ≤ ph B (ss 0 5599) ‖x - X B‖ - ZZ B / ‖x - X B‖
      have : 0 ≤ ph B (ss 0 5599) ‖x-X B‖ := Finset.sum_nonneg fun l k => by
        --> l : ℕ;  k : l ∈ rg 3  ⊢ 0 ≤ qq B l * KK (ss 0 5599 + ww B l) ‖x - X B‖
        have z := F.1 B b l (Finset.mem_range.1 k)
        --> z : 0 < qq B l ∧ 0 < ww B l
        exact (mul_pos z.1 (Kp (add_pos s z.2) _)).le
      have : ZZ B/‖x-X B‖ ≤ ZZ B/150 := div_le_div_of_nonneg_left (Zn B) (by norm_num) (by linarith [n B b,(F.2.1 B b).2.1])
      linarith
    --> v : ∑ B ∈ rg 5, -(ZZ B / 150) - KK (ss 0 5599 + ss 0 5599) 0 / 2 - ee ≤ VE x
    rw [Finset.sum_neg_distrib] at v; /-> v : -∑ x ∈ rg 5, ZZ x / 150 - KK (ss 0 5599 + ss 0 5599) 0 / 2 - ee ≤ VE x -/ linarith [F.2.2.2.2.2.1]
lemma ray {A} (a : A<5) (v : Space) (hv : ‖v‖=1) (u d H : ℝ → ℝ) (D : ∀ r, HasDerivAt u (d r) r) (I : IntegrableOn H (Icc 0 (RR A))) (h : ∀ r, r^2*(d r^2/2+VE (X A+r•v)*u r^2) ≤ H r) : 0 ≤ ∫ r in 0..RR A, H r := by
  have z := (F.2.1 A a).1
  --> z : rr A 0 = 0
  have f k (b : k<5000) := F.2.2.2.2.1 A a k (by omega)
  --> f : ∀ k < 5000, 0 < ss A k ∧ 0 ≤ rr A k ∧ rr A k < rr A (k + 1) ∧ 0 ≤ res A k (rr A k) ∧ 0 ≤ res A k (rr A (k + 1)) ∧ cc A k A ≤ ph A (ss A k) (rr A (k + 1)) ∧ (5000 ≤ k ∨ rr A (k + 1) ≤ RR A)
  have R k b := (f k b).2.2.2.2.2.2.resolve_left (by omega)
  --> R : ∀ k < 5000, rr A (k + 1) ≤ RR A
  have J k b := I.mono_set (Icc_subset_Icc (f k b).2.1 (R k b))
  --> J : ∀ k < 5000, IntegrableOn H (Icc (rr A k) (rr A (k + 1))) volume
  let Q k := -(rr A k^2*gg A k*u (rr A k)^2)/2
  have S k (b : k<5000) : Q (k+1)-Q k ≤ ∫ r in rr A k..rr A (k+1), H r := by
    obtain ⟨-,p,lt,-⟩ := f k b
    --> p : 0 ≤ rr A k;  lt : rr A k < rr A (k + 1)
    let g r := gg A k+mm A k*(r-rr A k)
    have ge : g (rr A (k+1))=gg A (k+1) := by simp [g,mm,(sub_pos.2 lt).ne']
    have dq r : HasDerivAt (fun r => -(r^2*g r*u r^2)/2) (-((2*r*g r+r^2*mm A k)*u r^2+2*r^2*g r*u r*d r)/2) r :=
      ((((hasDerivAt_pow 2 r).fun_mul ((((hasDerivAt_id' r).sub_const (rr A k)).const_mul (mm A k)).const_add (gg A k))).fun_mul ((D r).fun_pow 2)).fun_neg.div_const 2).congr_deriv (by simp [g]; /-> r : ℝ  ⊢ r ^ 2 * (gg A k + mm A k * (r - rr A k)) * (2 * u r * d r) = 2 * r ^ 2 * (gg A k + mm A k * (r - rr A k)) * u r * d r -/ ring)
    refine le_trans (by rw [ge]; simp [Q,g]) (intervalIntegral.sub_le_integral_of_hasDeriv_right_of_le lt.le (fun r _ => (dq r).continuousAt.continuousWithinAt) (fun r _ => (dq r).hasDerivWithinAt) (J k b) fun r ⟨l,w⟩ => le_trans ?_ (h r))
    --> r : ℝ;  x✝ : r ∈ Ioo (rr A k) (rr A (k + 1));  l : rr A k < r;  w : r < rr A (k + 1)
    --> ⊢ -((2 * r * g r + r ^ 2 * mm A k) * u r ^ 2 + 2 * r ^ 2 * g r * u r * d r) / 2 ≤ r ^ 2 * (d r ^ 2 / 2 + VE (X A + r • v) * u r ^ 2)
    have rp := p.trans_lt l
    --> rp : 0 < r
    have e : ‖X A+r•v-X A‖=r := by simp [norm_smul,hv,rp.le]
    have s := shell F a (by omega) e rp l.le w.le fun B hB => by
      --> B : ℕ;  hB : B < 5  ⊢ r - RR A ≤ ‖X A + r • v - X B‖ - RR B
      rcases F.2.2.1 A a B hB with rfl|o
      --> hB : A < 5  ⊢ r - RR A ≤ ‖X A + r • v - X A‖ - RR A
      · rw [e]
      --> o : RR A + RR B < dd A B
      · linarith [tri A B (X A+r•v),R k b]
    --> s : 0 ≤ (VE (X A + r • v) + 3 / 2 * mm A k - max (gg A k ^ 2) (gg A (k + 1) ^ 2) / 2) * r + gg A k - mm A k * rr A k
    have m : g r^2 ≤ max (gg A k^2) (gg A (k+1)^2) := by
      have : (gg A k ≤ g r ∧ g r ≤ gg A (k+1)) ∨ (gg A (k+1) ≤ g r ∧ g r ≤ gg A k) := by
        rw [← ge]; simp only [g]
        --> ⊢ gg A k ≤ gg A k + mm A k * (r - rr A k) ∧ gg A k + mm A k * (r - rr A k) ≤ gg A k + mm A k * (rr A (k + 1) - rr A k) ∨ gg A k + mm A k * (rr A (k + 1) - rr A k) ≤ gg A k + mm A k * (r - rr A k) ∧ gg A k + mm A k * (r - rr A k) ≤ gg A k
        rcases le_total 0 (mm A k) with o|o <;> [left;right] <;> constructor <;> nlinarith only [o,l,w]
      rw [le_max_iff]
      --> ⊢ g r ^ 2 ≤ gg A k ^ 2 ∨ g r ^ 2 ≤ gg A (k + 1) ^ 2
      rcases this with ⟨i,j⟩|⟨i,j⟩ <;> rcases le_total 0 (g r) with o|o <;> first | (left; nlinarith only [i,j,o]) | (right; nlinarith only [i,j,o])
    have s1 := mul_nonneg s (mul_nonneg rp.le (sq_nonneg (u r)))
    --> s1 : 0 ≤ ((VE (X A + r • v) + 3 / 2 * mm A k - max (gg A k ^ 2) (gg A (k + 1) ^ 2) / 2) * r + gg A k - mm A k * rr A k) * (r * u r ^ 2)
    have s2 := mul_le_mul_of_nonneg_right m (sq_nonneg (r*u r))
    --> s2 : g r ^ 2 * (r * u r) ^ 2 ≤ max (gg A k ^ 2) (gg A (k + 1) ^ 2) * (r * u r) ^ 2
    have s3 := sq_nonneg (r*(d r+g r*u r))
    --> s3 : 0 ≤ (r * (d r + g r * u r)) ^ 2
    simp only [g] at s2 s3 ⊢; /-> s2 : (gg A k + mm A k * (r - rr A k)) ^ 2 * (r * u r) ^ 2 ≤ max (gg A k ^ 2) (gg A (k + 1) ^ 2) * (r * u r) ^ 2;  s3 : 0 ≤ (r * (d r + (gg A k + mm A k * (r - rr A k)) * u r)) ^ 2  ⊢ -((2 * r * (gg A k + mm A k * (r - rr A k)) + r ^ 2 * mm A k) * u r ^ 2 + 2 * r ^ 2 * (gg A k + mm A k * (r - rr A k)) * u r * d r) / 2 ≤ … -/ linarith only [s1,s2,s3]
  have t := Finset.sum_le_sum fun k b => S k (Finset.mem_range.1 b)
  --> t : ∑ i ∈ rg 5000, (Q (i + 1) - Q i) ≤ ∑ i ∈ rg 5000, ∫ (r : ℝ) in rr A i..rr A (i + 1), H r
  rw [Finset.sum_range_sub,intervalIntegral.sum_integral_adjacent_intervals fun k b => (intervalIntegrable_iff_integrableOn_Icc_of_le (f k b).2.2.1.le).2 (J k b)] at t
  --> t : Q 5000 - Q 0 ≤ ∫ (x : ℝ) in rr A 0..rr A 5000, H x
  simpa [Q,z,RR,(F.2.2.2.1 A a 5000 (by omega)).resolve_left (by omega)] using t
lemma oneb (u : Space → ℝ) (L : Space → Space →L[ℝ] ℝ) (D : ∀ x v r, HasDerivAt (fun r : ℝ => u (x+r•v)) (L (x+r•v) v) r) (H : Space → ℝ) (I : Integrable H) (e : ∀ x, H x=∑ k, L x (ev k)^2/2+VE x*u x^2) : 0 ≤ ∫ x, H x := by
  let B A := Metric.closedBall (X A) (RR A)
  have m A : MeasurableSet (B A) := measurableSet_closedBall
  have M := (rg 5).measurableSet_biUnion fun A _ => m A
  --> M : MeasurableSet (⋃ b ∈ rg 5, B b)
  rw [← integral_add_compl M I,integral_biUnion_finset _ (fun A _ => m A) (fun A a C c n => Metric.closedBall_disjoint_closedBall (by rw [dist_eq_norm,Xd]; exact (F.2.2.1 A (by simpa using a) C (by simpa using c)).resolve_left n)) fun _ _ => I.integrableOn]
  --> ⊢ 0 ≤ ∑ i ∈ rg 5, ∫ (x : Space) in B i, H x ∂volume + ∫ (x : Space) in (⋃ b ∈ rg 5, B b)ᶜ, H x ∂volume
  refine add_nonneg (Finset.sum_nonneg fun A a => ?_) (setIntegral_nonneg M.compl fun x h => ?_)
  swap
  --> x : Space;  h : x ∈ (⋃ b ∈ rg 5, B b)ᶜ  ⊢ 0 ≤ H x
  · have := outer F x (by simpa [B,dist_eq_norm] using h)
    --> this : 0 ≤ VE x
    rw [e]; /-> ⊢ 0 ≤ ∑ k, (L x) (ev k) ^ 2 / 2 + VE x * u x ^ 2 -/ positivity
  --> A : ℕ;  a : A ∈ rg 5  ⊢ 0 ≤ ∫ (x : Space) in B A, H x ∂volume
  rw [Finset.mem_range] at a
  --> a : A < 5
  rw [← integral_indicator (m A),← integral_add_left_eq_self _ (X A)]
  --> ⊢ 0 ≤ ∫ (x : Space), (B A).indicator H (X A + x) ∂volume
  refine polar ((I.indicator (m A)).comp_add_left _) fun v hv J => ?_
  --> v : Space;  hv : ‖v‖ = 1
  --> J : IntegrableOn (fun r => r ^ 2 * (B A).indicator H (X A + r • v)) (Ioi 0) volume
  --> ⊢ 0 ≤ ∫ (r : ℝ) in Ioi 0, r ^ 2 * (B A).indicator H (X A + r • v)
  have q : EqOn (fun r : ℝ => r^2*(B A).indicator H (X A+r•v)) ((Iic (RR A)).indicator fun r => r^2*H (X A+r•v)) (Ioi 0) := fun r (p : 0 < r) => by
    --> r : ℝ;  p : 0 < r  ⊢ (fun r => …) r = (Iic (RR A)).indicator (fun r => r ^ 2 * H (X A + r • v)) r
    simp [indicator,B,norm_smul,hv,abs_of_pos p]
  have K := J.congr_fun q measurableSet_Ioi
  --> K : IntegrableOn ((Iic (RR A)).indicator fun r => r ^ 2 * H (X A + r • v)) (Ioi 0) volume
  rw [integrableOn_indicator_iff measurableSet_Iic,inter_comm,Ioi_inter_Iic,← integrableOn_Icc_iff_integrableOn_Ioc] at K
  --> K : IntegrableOn (fun r => r ^ 2 * H (X A + r • v)) (Icc 0 (RR A)) volume
  rw [setIntegral_congr_fun measurableSet_Ioi q,setIntegral_indicator measurableSet_Iic,Ioi_inter_Iic,← intervalIntegral.integral_of_le (F.2.1 A a).2.1.le]
  --> ⊢ 0 ≤ ∫ (x : ℝ) in 0..RR A, x ^ 2 * H (X A + x • v)
  refine ray F a v hv _ _ _ (D (X A) v) K fun r => ?_
  --> r : ℝ
  --> ⊢ r ^ 2 * ((L (X A + r • v)) v ^ 2 / 2 + VE (X A + r • v) * u (X A + r • v) ^ 2) ≤ r ^ 2 * H (X A + r • v)
  rw [e,← Finset.sum_div]; gcongr _*(?_/2+_)
  --> ⊢ (L (X A + r • v)) v ^ 2 ≤ ∑ i, (L (X A + r • v)) (ev i) ^ 2
  generalize L (X A+r•v)=l
  --> l : Space →L[ℝ] ℝ  ⊢ l v ^ 2 ≤ ∑ i, l (ev i) ^ 2
  have c := Finset.sum_mul_sq_le_sq_mul_sq Finset.univ (fun k => v k) fun k => l (ev k)
  --> c : (∑ i, v.ofLp i * l (ev i)) ^ 2 ≤ (∑ i, v.ofLp i ^ 2) * ∑ i, l (ev i) ^ 2
  rw [← EuclideanSpace.real_norm_sq_eq,hv] at c
  --> c : (∑ i, v.ofLp i * l (ev i)) ^ 2 ≤ 1 ^ 2 * ∑ i, l (ev i) ^ 2
  have w : v=∑ k, v k•ev k := by ext j; /-> j : Fin 3  ⊢ v.ofLp j = (∑ k, v.ofLp k • ev k).ofLp j -/ fin_cases j <;> simp [Fin.sum_univ_three,ev]
  rw [w]; /-> ⊢ l (∑ k, v.ofLp k • ev k) ^ 2 ≤ ∑ i, l (ev i) ^ 2 -/ simpa using c
lemma slice {f} (s : Sm f) (c : HasCompactSupport f) (i : Fin 20) : ∃ a, 0 ≤ a ∧ HI volume (fun x : Cf => ∑ k, fderiv ℝ f x (Pi.single i (ev k))^2/2+VE (x i)*f x^2) a := by
  have c1 := s.continuous; have c2 := s.continuous_fderiv (by simp); have c3 := PPc
  --> c1 : Continuous f;  c2 : Continuous (fderiv ℝ f);  c3 : Continuous PP
  have I : Integrable fun x : Cf => ∑ k, fderiv ℝ f x (Pi.single i (ev k))^2/2+VE (x i)*f x^2 := by
    simp only [VE,sub_mul,Finset.sum_mul,mul_assoc]
    --> ⊢ Integrable (fun x => … + (PP (x i) * f x ^ 2 - ∑ x_1 ∈ rg 5, ZZ x_1 * (1 / ‖x i - X x_1‖ * f x ^ 2))) volume
    refine Integrable.fun_add ?_ (Integrable.sub ?_ (integrable_finset_sum _ fun B _ => (domi F (pv F i B).i c1 c).const_mul _))
    --> ⊢ Integrable (fun x => ∑ k, (fderiv ℝ f x) (Pi.single i (ev k)) ^ 2 / 2) volume
    · exact Continuous.integrable_of_hasCompactSupport (by fun_prop) ((c.fderiv ℝ).mono (by intro x a b; /-> x : Cf;  a : x ∈ Function.support fun x => ∑ k, (fderiv ℝ f x) (Pi.single i (ev k)) ^ 2 / 2;  b : fderiv ℝ f x = 0  ⊢ False -/ simp [b] at a))
    --> ⊢ Integrable (fun x => PP (x i) * f x ^ 2) volume
    · exact Continuous.integrable_of_hasCompactSupport (by fun_prop) (c.mono (by intro x a b; /-> x : Cf;  a : x ∈ Function.support fun x => PP (x i) * f x ^ 2;  b : f x = 0  ⊢ False -/ simp [b] at a))
  refine ⟨_,?_,I,rfl⟩
  --> ⊢ 0 ≤ ∫ (x : Cf), ∑ k, (fderiv ℝ f x) (Pi.single i (ev k)) ^ 2 / 2 + VE (x i) * f x ^ 2
  have J := ((insm i).integrable_comp_emb (ins i).measurableEmbedding).2 I
  --> J : Integrable ((fun x => ∑ k, (fderiv ℝ f x) (Pi.single i (ev k)) ^ 2 / 2 + VE (x i) * f x ^ 2) ∘ ⇑(ins i)) (volume.prod volume)
  rw [← (insm i).integral_comp']
  --> ⊢ 0 ≤ ∫ (x : Space × (Fin 19 → Space)), ∑ k, (fderiv ℝ f ((ins i) x)) (Pi.single i (ev k)) ^ 2 / 2 + VE ((ins i) x i) * f ((ins i) x) ^ 2 ∂volume.prod volume
  refine le_of_le_of_eq (integral_nonneg_of_ae (J.prod_left_ae.mono fun z h => ?_)) (integral_prod_symm _ J).symm
  --> z : Fin 19 → Space
  --> h : Integrable (fun x => ((fun x => ∑ k, (fderiv ℝ f x) (Pi.single i (ev k)) ^ 2 / 2 + VE (x i) * f x ^ 2) ∘ ⇑(ins i)) (x, z)) volume
  --> ⊢ 0 z ≤ ∫ (x : Space), ((fun x => ∑ k, (fderiv ℝ f x) (Pi.single i (ev k)) ^ 2 / 2 + VE (x i) * f x ^ 2) ∘ ⇑(ins i)) (x, z)
  refine oneb F (fun y => f (ins i (y,z))) (fun y => (fderiv ℝ f (ins i (y,z))).comp (ContinuousLinearMap.single ℝ (fun _ => Space) i)) (fun x v r => ?_) _ h fun x => by simp [inse]
  --> x v : Space;  r : ℝ
  --> ⊢ HasDerivAt (fun r => f ((ins i) (x + r • v, z))) ((fderiv ℝ f ((ins i) (x + r • v, z)) ∘SL ContinuousLinearMap.single ℝ (fun x => Space) i) v) r
  have e (r : ℝ) : ins i (x+r•v,z)=ins i (x,z)+r•(Pi.single i v:Cf) := by
    funext j; /-> j : Fin 20  ⊢ (ins i) (x + r • v, z) j = ((ins i) (x, z) + r • Pi.single i v) j -/ rcases Fin.eq_self_or_eq_succAbove i j with rfl|⟨j,rfl⟩ <;> simp [inse]
  simp only [e]; /-> ⊢ HasDerivAt (fun r => f ((ins i) (x, z) + r • Pi.single i v)) ((fderiv ℝ f ((ins i) (x, z) + r • Pi.single i v) ∘SL …) v) r -/ exact line s.d _ _ r
lemma onsager (x : Cf) (n : ∀ i j, i≠j → x i≠x j) : ∑ i, VE (x i)+(20*ee-DD/2+nr) ≤ particles.potential x := by
  have ex (y : Space) : ∃ s, 0 < s ∧ PP y=UU s y := by
    obtain ⟨p,h,e⟩ := Finset.exists_mem_eq_sup' SSn fun p => UU (ss p.1 p.2) y
    --> p : ℕ × ℕ;  h : p ∈ SS;  e : (SS.sup' SSn fun p => UU (ss p.1 p.2) y) = UU (ss p.1 p.2) y
    simp only [SSm] at h
    --> h : p.1 < 5 ∧ p.2 < 5600
    exact ⟨_,(F.2.2.2.2.1 _ h.1 _ h.2).1,e⟩
  choose s p e using fun i => ex (x i)
  --> s : Fin 20 → ℝ;  p : ∀ (i : Fin 20), 0 < s i;  e : ∀ (i : Fin 20), PP (x i) = UU (s i) (x i)
  have h := pd ((Finset.univ : Finset (Fin 20)).disjSum (rg 5 ×ˢ rg 3)) (Sum.elim (fun _ => -1) fun p => qq p.1 p.2) (Sum.elim s fun p => ww p.1 p.2) (Sum.elim x fun p => X p.1) (by
    --> ⊢ ∀ i ∈ Finset.univ.disjSum (rg 5 ×ˢ rg 3), 0 < Sum.elim s (fun p => ww p.1 p.2) i
    rintro (i|i) h
    --> i : Fin 20;  h : Sum.inl i ∈ Finset.univ.disjSum (rg 5 ×ˢ rg 3)
    --> ⊢ 0 < Sum.elim s (fun p => ww p.1 p.2) (Sum.inl i)
    · exact p i
    --> i : ℕ × ℕ;  h : Sum.inr i ∈ Finset.univ.disjSum (rg 5 ×ˢ rg 3)
    --> ⊢ 0 < Sum.elim s (fun p => ww p.1 p.2) (Sum.inr i)
    · simp only [Finset.inr_mem_disjSum,Finset.mem_product,Finset.mem_range] at h; /-> h : i.1 < 5 ∧ i.2 < 3 -/ exact (F.1 _ h.1 _ h.2).2)
  --> h : 0 ≤ ∑ i ∈ Finset.univ.disjSum (rg 5 ×ˢ rg 3), ∑ j ∈ Finset.univ.disjSum (rg 5 ×ˢ rg 3), Sum.elim (fun x => -1) (fun p => qq p.1 p.2) i * Sum.elim (fun x => -1) (fun p => qq p.1 p.2) j * KK (Sum.elim s (fun p => ww p.1 p.2) i + Sum.elim s (fun p => ww p.1 p.2) j) ‖Sum.elim x (fun p => X p.1) i - Sum.elim x (fun p => X p.1) j‖
  simp only [Finset.sum_disjSum,Sum.elim_inl,Sum.elim_inr,Finset.sum_add_distrib] at h
  --> h : 0 ≤ ∑ x_1, ∑ x_2, -1 * -1 * KK (s x_1 + s x_2) ‖x x_1 - x x_2‖ + ∑ x_1 ∈ rg 5 ×ˢ rg 3, ∑ x_2, qq x_1.1 x_1.2 * -1 * KK (ww x_1.1 x_1.2 + s x_2) ‖X x_1.1 - x x_2‖ + (∑ x_1, ∑ x_2 ∈ rg 5 ×ˢ rg 3, -1 * qq x_2.1 x_2.2 * KK (s x_1 + ww x_2.1 x_2.2) ‖x x_1 - X x_2.1‖ + ∑ x ∈ rg 5 ×ˢ rg 3, ∑ x_1 ∈ rg 5 ×ˢ rg 3, qq x.1 x.2 * qq x_1.1 x_1.2 * KK (ww x.1 x.2 + ww x_1.1 x_1.2) ‖X x.1 - X x_1.1‖)
  rw [Finset.sum_comm (s:=rg 5 ×ˢ rg 3) (t:=Finset.univ)] at h
  --> h : 0 ≤ … + ∑ y, ∑ x_1 ∈ rg 5 ×ˢ rg 3, qq x_1.1 x_1.2 * -1 * KK (ww x_1.1 x_1.2 + s y) ‖X x_1.1 - x y‖ + …
  simp only [Finset.sum_product,neg_mul,mul_neg,one_mul,mul_one,neg_neg,Finset.sum_neg_distrib,Xd,norm_sub_rev (X _) (x _),add_comm (ww _ _) (s _)] at h
  --> h : 0 ≤ ∑ x_1, ∑ x_2, KK (s x_1 + s x_2) ‖x x_1 - x x_2‖ + -∑ x_1, ∑ x_2 ∈ rg 5, ∑ x_3 ∈ rg 3, qq x_2 x_3 * KK (s x_1 + ww x_2 x_3) ‖x x_1 - X x_2‖ + (-∑ x_1, ∑ x_2 ∈ rg 5, ∑ x_3 ∈ rg 3, qq x_2 x_3 * KK (s x_1 + ww x_2 x_3) ‖x x_1 - X x_2‖ + ∑ x ∈ rg 5, ∑ x_1 ∈ rg 3, ∑ x_2 ∈ rg 5, ∑ x_3 ∈ rg 3, qq x x_1 * qq x_2 x_3 * KK (ww x x_1 + ww x_2 x_3) (dd x x_2))
  rw [half (fun i j => KK (s i+s j) ‖x i-x j‖) fun i j => by rw [add_comm,norm_sub_rev]] at h
  --> h : 0 ≤ 2 * ∑ i, ∑ j < i, KK (s i + s j) ‖x i - x j‖ + ∑ i, KK (s i + s i) ‖x i - x i‖ + … + …
  have l : ∑ i, ∑ j ∈ Finset.Iio i, KK (s i+s j) ‖x i-x j‖ ≤ ∑ i, ∑ j ∈ Finset.Iio i, 1/‖x i-x j‖ := Finset.sum_le_sum fun i _ => Finset.sum_le_sum fun j h => Kle (add_pos (p i) (p j)) (sub_ne_zero.2 (n i j (Finset.mem_Iio.1 h).ne'))
  simp only [pot,VE,e,UU,ph,DD,Finset.sum_sub_distrib,← Finset.sum_div,Finset.sum_const,Finset.card_fin,nsmul_eq_mul,Nat.cast_ofNat]
  --> ⊢ ∑ x_1, ∑ B ∈ rg 5, ∑ l ∈ rg 3, qq B l * KK (s x_1 + ww B l) ‖x x_1 - X B‖ - (∑ i, KK (s i + s i) 0) / 2 - 20 * ee - ∑ x_1, ∑ B ∈ rg 5, ZZ B * (1 / ‖x x_1 - X B‖) + (20 * ee - (∑ A ∈ rg 5, ∑ l ∈ rg 3, ∑ B ∈ rg 5, ∑ m ∈ rg 3, qq A l * qq B m * KK (ww A l + ww B m) (dd A B)) / 2 + nr) ≤ ∑ x_1, ∑ j < x_1, 1 / ‖x x_1 - x j‖ - ∑ x_1, ∑ B ∈ rg 5, ZZ B * (1 / ‖x x_1 - X B‖) + nr
  simp only [sub_self,norm_zero] at h
  --> h : 0 ≤ … + ∑ x, KK (s x + s x) 0 + … + …
  linarith
lemma lower {f} (h : particles.IsState f) : 20*ee-DD/2+nr ≤ particles.energy f := by
  obtain ⟨s,c,-,n⟩ := h
  --> s : ContDiff ℝ (↑⊤) f;  c : HasCompactSupport f;  n : ∫ (x : Fin 20 → Space), f x ^ 2 = 1
  choose a p H using slice F s c
  --> a : Fin 20 → ℝ;  p : ∀ (i : Fin 20), 0 ≤ a i
  --> H : ∀ (i : Fin 20), HI volume (fun x => ∑ k, (fderiv ℝ f x) (Pi.single i (ev k)) ^ 2 / 2 + VE (x i) * f x ^ 2) (a i)
  have S := (HI.sum Finset.univ fun i _ => H i).add ((HI.of n one_pos).mul (20*ee-DD/2+nr))
  --> S : HI volume (fun x => ∑ i, (∑ k, (fderiv ℝ f x) (Pi.single i (ev k)) ^ 2 / 2 + VE (x i) * f x ^ 2) + (20 * ee - DD / 2 + nr) * f x ^ 2) (∑ i, a i + (20 * ee - DD / 2 + nr) * 1)
  have T : Integrable (kin f) := (kinc s).integrable_of_hasCompactSupport ((c.fderiv ℝ).mono (by intro x a b; /-> p : ∀ (i : Fin 20), 0 ≤ a✝ i;  H : ∀ (i : Fin 20), HI volume … (a✝ i);  S : HI volume … (∑ i, a✝ i + (20 * ee - DD / 2 + nr) * 1);  x : Fin 20 → Space;  a : x ∈ Function.support (kin f);  b : fderiv ℝ f x = 0  ⊢ False -/ simp [kin,b] at a))
  have E : ∀ᵐ x : Cf, ∀ i j, i≠j → x i≠x j := by
    simp only [ae_all_iff]; intro i j h
    --> i j : Fin 20;  h : i ≠ j  ⊢ ∀ᵐ (a : Cf), a i ≠ a j
    have z := Measure.addHaar_submodule (volume : Measure Cf) (LinearMap.eqLocus (LinearMap.proj i : Cf →ₗ[ℝ] Space) (LinearMap.proj j)) (fun e => by
      --> e : (LinearMap.proj i).eqLocus (LinearMap.proj j) = ⊤  ⊢ False
      have := Submodule.eq_top_iff'.1 e (Pi.single i (ev 0))
      --> this : Pi.single i (ev 0) ∈ (LinearMap.proj i).eqLocus (LinearMap.proj j)
      simp [h.symm,ev] at this)
    --> z : volume ↑((LinearMap.proj i).eqLocus (LinearMap.proj j)) = 0
    exact measure_eq_zero_iff_ae_notMem.1 z
  rw [ene]
  --> ⊢ 20 * ee - DD / 2 + nr ≤ ∫ (x : Cf), kin f x + particles.potential x * f x ^ 2
  refine le_trans ?_ (integral_mono_ae S.i (T.fun_add (domi F (pw F).1.i s.continuous c)) (E.mono fun x h => ?_))
  --> ⊢ 20 * ee - DD / 2 + nr ≤ ∫ (x : Cf), ∑ i, (∑ k, (fderiv ℝ f x) (Pi.single i (ev k)) ^ 2 / 2 + VE (x i) * f x ^ 2) + (20 * ee - DD / 2 + nr) * f x ^ 2
  · rw [S.e]; /-> ⊢ 20 * ee - DD / 2 + nr ≤ ∑ i, a i + (20 * ee - DD / 2 + nr) * 1 -/ linarith [Finset.sum_nonneg (s:=Finset.univ) fun i _ => p i]
  --> x : Cf;  h : ∀ (i j : Fin 20), i ≠ j → x i ≠ x j
  --> ⊢ (fun x => ∑ i, (∑ k, (fderiv ℝ f x) (Pi.single i (ev k)) ^ 2 / 2 + VE (x i) * f x ^ 2) + (20 * ee - DD / 2 + nr) * f x ^ 2) x ≤ (fun x => …) x
  · simp only [Finset.sum_add_distrib,← Finset.sum_mul,kin]
    --> ⊢ ∑ x_1, ∑ k, (fderiv ℝ f x) (Pi.single x_1 (ev k)) ^ 2 / 2 + (∑ i, VE (x i)) * f x ^ 2 + (20 * ee - DD / 2 + nr) * f x ^ 2 ≤ ∑ i, … + particles.potential x * f x ^ 2
    linarith [mul_le_mul_of_nonneg_right (onsager F x h) (sq_nonneg (f x))]
lemma final {L U} (l : L ≤ 20*ee-DD/2+nr) (u : ∃ f, particles.IsState f ∧ particles.energy f<U) : Claim L ∧ ¬Claim U := by
  obtain ⟨f,s,u⟩ := u
  --> f : (Fin 20 → Space) → ℝ;  s : particles.IsState f;  u : particles.energy f < U
  have b : ∀ e ∈ particles.energy '' {f | particles.IsState f}, L ≤ e := by
    rintro _ ⟨g,h,rfl⟩; /-> g : (Fin 20 → Space) → ℝ;  h : g ∈ {f | particles.IsState f}  ⊢ L ≤ particles.energy g -/ exact l.trans (lower F h)
  exact ⟨le_csInf ⟨_,f,s,rfl⟩ b,not_le.2 ((csInf_le ⟨L,b⟩ ⟨f,s,rfl⟩).trans_lt u)⟩
end
theorem main : Facts → Claim (-192.8667) ∧ ¬Claim (-154.8138) :=
  fun F => final F F.2.2.2.2.2.2.2.1 (upper F F.2.2.2.2.2.2.2.2.2.1)
```
